# Energy of adenine (C₅H₅N₅): bounds proved in Lean

## Problem

I want rigorous lower and upper bounds on the ground-state energy of adenine (C₅H₅N₅), in hartree. It has 70 electrons, whose total spin is free. The Hamiltonian is the nonrelativistic Coulomb one, with fixed point nuclei, and the energy includes their repulsion. The Lean file below gives their positions in bohr.

## Result

The exact value is between -494.9527 and -464.3784. The bounds differ by 6.2% of the size of the lower one.

## The claim in Lean 4

```lean
import Mathlib

open MeasureTheory

abbrev Space := EuclideanSpace ℝ (Fin 3)

/-- `N` quantum particles: their masses, their potential energy, and a condition on their wave function. -/
structure Particles (N : ℕ) where
  mass : Fin N → ℝ
  potential : (Fin N → Space) → ℝ
  Allowed : ((Fin N → Space) → ℝ) → Prop

def Particles.IsState {N : ℕ} (S : Particles N) (ψ : (Fin N → Space) → ℝ) : Prop :=
  ContDiff ℝ (⊤ : ℕ∞) ψ ∧ HasCompactSupport ψ ∧ S.Allowed ψ ∧ ∫ x, ψ x ^ 2 = 1

noncomputable def kinetic {N : ℕ} (mass : Fin N → ℝ) (ψ : (Fin N → Space) → ℝ)
    (x : Fin N → Space) : ℝ :=
  ∑ i, ∑ k, fderiv ℝ ψ x (Pi.single i (EuclideanSpace.single k 1)) ^ 2 / (2 * mass i)

noncomputable def Particles.energy {N : ℕ} (S : Particles N) (ψ : (Fin N → Space) → ℝ) : ℝ :=
  ∫ x, (kinetic S.mass ψ x + S.potential x * ψ x ^ 2)

noncomputable def Particles.groundEnergy {N : ℕ} (S : Particles N) : ℝ :=
  sInf (S.energy '' {ψ | S.IsState ψ})

/-- The Pauli principle for electrons, of which the first `up` have spin up and the rest spin down. -/
def Pauli {N : ℕ} (up : ℕ) (ψ : (Fin N → Space) → ℝ) : Prop :=
  ∀ i j : Fin N, i ≠ j → (i.val < up ↔ j.val < up) → ∀ x, ψ (x ∘ Equiv.swap i j) = -ψ x

/-- The Coulomb energy of electrons at `x`, among nuclei given as (charge, position). -/
noncomputable def coulomb {N : ℕ} (nuclei : List (ℝ × Space)) (x : Fin N → Space) : ℝ :=
  ∑ i, ((∑ j ∈ Finset.Iio i, 1 / ‖x i - x j‖) - (nuclei.map fun n => n.1 / ‖x i - n.2‖).sum)

/-- The Coulomb repulsion of the nuclei, with each pair counted once. -/
noncomputable def nuclearRepulsion : List (ℝ × Space) → ℝ
  | [] => 0
  | n :: rest => (rest.map fun m => n.1 * m.1 / ‖n.2 - m.2‖).sum + nuclearRepulsion rest

/-- `N` electrons, `up` of them with spin up, among fixed nuclei. -/
noncomputable def molecule (N up : ℕ) (nuclei : List (ℝ × Space)) : Particles N where
  mass _ := 1
  potential x := coulomb nuclei x + nuclearRepulsion nuclei
  Allowed := Pauli up

/-- The same particles, with a further condition on their wave function. -/
def Particles.restrict {N : ℕ} (S : Particles N) (P : ((Fin N → Space) → ℝ) → Prop) : Particles N :=
  { S with Allowed := fun ψ => S.Allowed ψ ∧ P ψ }

/-- The same particles, with `V` added to their potential energy. -/
def Particles.perturb {N : ℕ} (S : Particles N) (V : (Fin N → Space) → ℝ) : Particles N :=
  { S with potential := fun x => S.potential x + V x }

/-- The energy levels, by the min-max principle. They are counted from 0, with multiplicity. -/
noncomputable def Particles.level {N : ℕ} (S : Particles N) (k : ℕ) : ℝ :=
  sInf {E | ∃ ψ : Fin (k + 1) → (Fin N → Space) → ℝ, ∀ c : Fin (k + 1) → ℝ, ∑ a, c a ^ 2 = 1 →
    S.IsState (∑ a, c a • ψ a) ∧ S.energy (∑ a, c a • ψ a) ≤ E}

noncomputable def mean {N : ℕ} (f ψ : (Fin N → Space) → ℝ) : ℝ :=
  ∫ x, f x * ψ x ^ 2

/-- The value of `A` in the ground state, or its least value if there are several: the lower limit of
`A ψ` as the energy of `ψ` tends to the lowest. -/
noncomputable def Particles.groundValue {N : ℕ} (S : Particles N) (A : ((Fin N → Space) → ℝ) → ℝ) : ℝ :=
  sSup {a | ∃ ε > 0, ∀ ψ, S.IsState ψ → S.energy ψ ≤ S.groundEnergy + ε → a ≤ A ψ}

noncomputable def nuclei : List (ℝ × Space) :=
  [(7, !₂[-3.611, -3.326, 0]), (6, !₂[-2.334, -1.131, 0]), (7, !₂[-3.636, 1.031, 0]),
   (6, !₂[-2.395, 3.203, 0]), (7, !₂[0.068, 3.586, 0]), (6, !₂[1.378, 1.436, 0]),
   (7, !₂[3.929, 1.074, 0]), (6, !₂[4.293, -1.485, 0]), (7, !₂[2.214, -2.778, 0]),
   (6, !₂[0.321, -1.002, 0]), (1, !₂[-5.507, -3.291, 0]), (1, !₂[-2.652, -4.961, 0]),
   (1, !₂[-3.561, 4.883, 0]), (1, !₂[5.252, 2.438, 0]), (1, !₂[6.143, -2.312, 0])]

noncomputable def quantity : ℝ :=
  (molecule 70 35 nuclei).groundEnergy

def Claim (bound : ℝ) : Prop :=
  bound ≤ quantity
```

## Numerical facts

These assertions were checked in ball arithmetic. The proof assumes them, as the proposition `Facts` about exact real numbers, with their definitions in the namespace `Numerics`. A body of `...` stands for an array in the certificate.

```python
bits = 64
# ---- nuclei and Gaussians
def nx(A: Nat) -> Real:
    return -3.611 if A==0 else -2.334 if A==1 else -3.636 if A==2 else -2.395 if A==3 else 0.068 if A==4 else 1.378 if A==5 else 3.929 if A==6 else 4.293 if A==7 else 2.214 if A==8 else 0.321 if A==9 else -5.507 if A==10 else -2.652 if A==11 else -3.561 if A==12 else 5.252 if A==13 else 6.143
def ny(A: Nat) -> Real:
    return -3.326 if A==0 else -1.131 if A==1 else 1.031 if A==2 else 3.203 if A==3 else 3.586 if A==4 else 1.436 if A==5 else 1.074 if A==6 else -1.485 if A==7 else -2.778 if A==8 else -1.002 if A==9 else -3.291 if A==10 else -4.961 if A==11 else 4.883 if A==12 else 2.438 if A==13 else -2.312
@table(15,3)
def rc(A: Nat, k: Nat) -> Real:
    return nx(A) if k==0 else ny(A) if k==1 else 0
def ty(A: Nat) -> Nat:
    return A%2 if A<10 else 2
def Zt(t: Nat) -> Real:
    return 7 if t==0 else 6 if t==1 else 1
def rr(A: Nat, B: Nat) -> Real:
    return sum((rc(A,k)-rc(B,k))**2 for k in range(3))
Enn = sum(Zt(ty(A))*Zt(ty(A+1+B))/sqrt(rr(A,A+1+B)) for A in range(15) for B in range(14-A))
def N1() -> Nat: ...
def Nd() -> Nat: ...
def NH() -> Nat: ...
N2 = N1()+Nd()
NG = N2+NH()
def cl(i: Nat) -> Nat: ...
def ea0(i: Nat) -> Real: ...
def gc(i: Nat, k: Nat) -> Real: ...
def ea(i: Nat) -> Real:
    return max(ea0(i),0.000000001)
@table(NG)
def ga(i: Nat) -> Real:
    return ea(cl(i))
def ms(s: Real) -> Real:
    return sqrt(pi*s)**3
def gd(i: Nat, j: Nat) -> Real:
    return sum((gc(i,k)-gc(j,k))**2 for k in range(3))
@table(NG,NG)
def ps(i: Nat, j: Nat) -> Real:
    return 1/(ga(i)+ga(j))
@table(NG,NG,3)
def pc(i: Nat, j: Nat, k: Nat) -> Real:
    return (ga(i)*gc(i,k)+ga(j)*gc(j,k))/(ga(i)+ga(j))
@table(NG,NG)
def Sg(i: Nat, j: Nat) -> Real:
    return ms(ps(i,j))*exp(-(ga(i)*ga(j)/(ga(i)+ga(j)))*gd(i,j))
@table(NG,NG)
def Tg(i: Nat, j: Nat) -> Real:
    return Sg(i,j)*(ga(i)*ga(j)*ps(i,j))*(3-2*(ga(i)*ga(j)*ps(i,j))*gd(i,j))
def Kf(s: Real, r: Real) -> Real:
    x = r/s
    return 2/sqrt(pi*s)*boys(0,x) if x<0.0000000000123 else erf(sqrt(x))/sqrt(r)
def gk(b: Real, s: Real, r: Real) -> Real:
    return 1/sqrt(1+b*s)**3*exp(-(b/(1+b*s))*r)
def sq3(a: Real, b: Real, c: Real) -> Real:
    return a*a+b*b+c*c
def pd(i: Nat, j: Nat, k: Nat, l: Nat) -> Real:
    return sq3(pc(i,j,0)-pc(k,l,0),pc(i,j,1)-pc(k,l,1),pc(i,j,2)-pc(k,l,2))
def pn(i: Nat, j: Nat, A: Nat) -> Real:
    return sum((pc(i,j,k)-rc(A,k))**2 for k in range(3))
#@ radial
# ---- radial bounds on the screened potential
def qq(t: Nat, m: Nat) -> Real: ...
def qs(t: Nat, m: Nat) -> Real: ...
def rn(w: Nat, t: Nat) -> Nat: ...
def ra(w: Nat, t: Nat, k: Nat) -> Real: ...
def rw(w: Nat, t: Nat, k: Nat) -> Real: ...
def eps(t: Nat) -> Real: ...
def nr() -> Nat: ...
def rg(i: Nat) -> Real: ...
def kap() -> Real: ...
def th1() -> Real: ...
def th2() -> Real: ...
def e0() -> Real: ...
def w0() -> Real: ...
def scr(t: Nat, x: Real) -> Real:
    return sum(qq(t,m)*Kf(qs(t,m)+1,x) for m in range(4))
def rf(w: Nat, t: Nat, x: Real) -> Real:
    return sum(rw(w,t,k)*exp(-ra(w,t,k)*x) for k in range(rn(w,t)))
@table(3,nr()+1)
def scT(t: Nat, i: Nat) -> Real:
    return scr(t,rg(i)**2)
def vhi(t: Nat, i: Nat) -> Real:
    return Zt(t)/rg(i)-scT(t,i+1)
@table(3,nr()+1)
def uT(t: Nat, i: Nat) -> Real:
    return rf(0,t,rg(i)**2)
assert all(0<=qq(t,m) and 0<qs(t,m) for t in range(3) for m in range(4))
assert all(0<=rw(w,t,k) and 0<=ra(w,t,k) for w in range(3) for t in range(3) for k in range(rn(w,t)))
assert 0<e0() and 0<w0() and all(0<rg(i) for i in range(nr()+1))
assert all(max(vhi(t,i)-uT(t,i+1),uT(t,i)-(Zt(t)/rg(i+1)-scT(t,i)))**2 <= (e0()+rf(1,t,rg(i+1)**2))*(w0()+rf(2,t,rg(i+1)**2)+eps(t)/rg(i+1)**2-vhi(t,i)) for i in range(nr()) for t in range(3))
assert all(0<eps(t) and (Zt(t)+(scr(t,0)+rf(0,t,0))*rg(0))**2 <= (e0()+rf(1,t,rg(0)**2))*(eps(t)-Zt(t)*rg(0)) and (Zt(t)/rg(nr())+scT(t,nr())+uT(t,nr()))**2 <= e0()*(w0()-Zt(t)/rg(nr())) for t in range(3))
#@ basis
# ---- a basis that is nearly orthonormal for the kinetic energy
def Cb(i: Nat, m: Nat) -> Real: ...
@table(N2,N2)
def T1(m: Nat, j: Nat) -> Real:
    return sum(Cb(j,n)*Tg(m,n) for n in range(j+1))
@table(N2,N2)
def Tm(i: Nat, j: Nat) -> Real:
    return sum(Cb(i,m)*T1(m,j) for m in range(i+1))
def dl(i: Nat, j: Nat, x: Real) -> Real:
    return x if i==j else 0
def Cq(i: Nat, m: Nat) -> Real: ...
@table(N2,N2)
def Tq1(m: Nat, j: Nat) -> Real:
    return sum(Cq(j,n)*Tm(m,n) for n in range(j+1))
@table(N2,N2)
def Tq(i: Nat, j: Nat) -> Real:
    return sum(Cq(i,m)*Tq1(m,j) for m in range(i+1))
assert psd(N2, lambda i, j: dl(i,j,1)-0.99998*Tq(i,j))
#@ cells
# ---- Poincare cells
def ne() -> Nat: ...
def ed(i: Nat) -> Real: ...
def nc() -> Nat: ...
def root() -> Nat: ...
def lo(n: Nat, k: Nat) -> Nat: ...
def hi(n: Nat, k: Nat) -> Nat: ...
def ax(n: Nat) -> Nat: ...
def ch(n: Nat, k: Nat) -> Nat: ...
def ca(n: Nat) -> Nat: ...
def cz(n: Nat) -> Nat: ...
def cm(n: Nat) -> Real: ...
def nk() -> Nat: ...
def ka(t: Nat) -> Real: ...
def kw(t: Nat) -> Real: ...
def nkg() -> Nat: ...
def kg(i: Nat) -> Real: ...
def Wc(i: Nat, j: Nat) -> Real: ...
@table(nc())
def vol(n: Nat) -> Real:
    return prod(ed(hi(n,k))-ed(lo(n,k)) for k in range(3))
def Wsup(n: Nat) -> Real:
    return sum(w0()+rf(2,ty(A),sum(max(0,max(ed(lo(n,k))-rc(A,k),rc(A,k)-ed(hi(n,k))))**2 for k in range(3))) for A in range(15))-kap()
def cu(n: Nat) -> Real: ...
def cla(n: Nat) -> Real: ...
def sube(n: Nat, k: Nat, i: Nat) -> Real:
    return ed(lo(n,k))+i*((ed(hi(n,k))-ed(lo(n,k)))/6)
@table(nc(),6,6,6)
def Wsub(n: Nat, a: Nat, b: Nat, c: Nat) -> Real:
    return sum(w0()+rf(2,ty(A),sum(max(0,max(sube(n,k,a if k==0 else b if k==1 else c)-rc(A,k),rc(A,k)-sube(n,k,(a if k==0 else b if k==1 else c)+1)))**2 for k in range(3))) for A in range(15))-kap()
assert 0<th1() and 0<th2() and nc()<=root() and ca(root())==0 and cz(root())==nc() and all(ed(lo(root(),k))==-30 and ed(hi(root(),k))==30 for k in range(3)) and sum(w0()+rf(2,ty(A),400) for A in range(15))<=kap()
assert all(ed(lo(n,k))<ed(hi(n,k)) and -30<=ed(lo(n,k)) and ed(hi(n,k))<=30 for n in range(root()+1) for k in range(3))
assert all(ca(n)==n and cz(n)==n+1 and 0<cm(n) and 0<cu(n) and all(Wsub(n,a,b,c)<cu(n) for a in range(6) for b in range(6) for c in range(6)) and sum(Wsub(n,a,b,c)+(Wsub(n,a,b,c)-cla(n))**2/(cu(n)-Wsub(n,a,b,c)) for a in range(6) for b in range(6) for c in range(6))<=216*cm(n)**2*vol(n) and all(cu(n)/(th1()/2)*(ed(hi(n,k))-ed(lo(n,k)))**2<pi**2 for k in range(3)) for n in range(nc()))
assert all(n<nc() or (ax(n)==3 and ca(n)==cz(n) and Wsup(n)<=0) or (ax(n)<3 and ch(n,0)<n and ch(n,1)<n and ca(ch(n,0))==ca(n) and cz(ch(n,0))==ca(ch(n,1)) and cz(ch(n,1))==cz(n) and hi(ch(n,0),ax(n))==lo(ch(n,1),ax(n)) and all(lo(ch(n,0),k)==lo(n,k) and hi(ch(n,1),k)==hi(n,k) and (k==ax(n) or (hi(ch(n,0),k)==hi(n,k) and lo(ch(n,1),k)==lo(n,k))) for k in range(3))) for n in range(root()+1))
def kf(x: Real) -> Real:
    return sum(kw(t)*exp(-ka(t)*x) for t in range(nk()))
assert all(0<=kw(t) and 0<ka(t) for t in range(nk())) and kg(0)<=0.0000001 and 104<=kg(nkg()) and 0<kg(0) and kf(0)<=39000000
assert all(0<kg(i) and 0.9995*kf(kg(i)**2)<=1/kg(i+1) and 1/kg(i)<=1.0005*kf(kg(i+1)**2) for i in range(nkg()))
def F1(a: Real, x: Real) -> Real:
    return sqrt(pi)/(2*sqrt(a))*erf(sqrt(a)*x)
def F2(a: Real, x: Real) -> Real:
    return x*F1(a,x)+exp(-a*(x*x))/(2*a)
@table(ne(),ne(),nk())
def FT(i: Nat, j: Nat, t: Nat) -> Real:
    return F2(ka(t),ed(i)-ed(j))
@table(nc(),nc())
def Kb0(i: Nat, j: Nat) -> Real:
    return sum(kw(t)*prod(FT(hi(i,k),lo(j,k),t)-FT(lo(i,k),lo(j,k),t)-FT(hi(i,k),hi(j,k),t)+FT(lo(i,k),hi(j,k),t) for k in range(3)) for t in range(nk())) if j<=i else 0
def Kb(i: Nat, j: Nat) -> Real:
    return Kb0(i,j) if j<=i else Kb0(j,i)
@table(nc())
def Eb(i: Nat) -> Real:
    return sum(cm(i)*cm(j)*(0.0005*Kb(i,j)+0.0000000000006*(vol(i)+vol(j))) for j in range(nc()))
@table(N2,3,ne())
def GE(m: Nat, k: Nat, e: Nat) -> Real:
    return F1(ga(m),ed(e)-gc(m,k))
@table(nc(),N2)
def Sc0(i: Nat, m: Nat) -> Real:
    return cm(i)*prod(GE(m,k,hi(i,k))-GE(m,k,lo(i,k)) for k in range(3))
@table(nc(),N2)
def Sc(i: Nat, l: Nat) -> Real:
    return sum(Cb(l,m)*Sc0(i,m) for m in range(l+1))
@table(nc(),N2)
def Sq(i: Nat, l: Nat) -> Real:
    return sum(Cq(l,m)*Sc(i,m) for m in range(l+1))
@table(nc(),nc())
def Gc0(i: Nat, j: Nat) -> Real:
    return (cm(i)*cm(j)*Kb(i,j)+dl(i,j,Eb(i)))/(2*pi)-0.99998*sum(Sq(i,l)*Sq(j,l) for l in range(N2)) if j<=i else 0
def Gc(i: Nat, j: Nat) -> Real:
    return Gc0(i,j) if j<=i else Gc0(j,i)
assert psd(Nd()+nc(), lambda i, j: (Wc(i,j) if j<Nd() else 0) if i<Nd() else (-2*Sc(i-Nd(),N1()+j) if j<Nd() else dl(i-Nd(),j-Nd(),1)-Gc(i-Nd(),j-Nd())/th2()))
#@ local
# ---- the short-range repulsion at the ten cores
def nP() -> Nat: ...
def nQ() -> Nat: ...
def nV() -> Nat: ...
def nK() -> Nat: ...
def loc(A: Nat, m: Nat) -> Nat: ...
def ph0(A: Nat, m: Nat) -> Real: ...
def vv(A: Nat, a: Nat, m: Nat) -> Real: ...
def et(A: Nat, a: Nat, m: Nat) -> Real: ...
def xi(A: Nat, a: Nat, m: Nat) -> Real: ...
def pp(A: Nat, a: Nat, k: Nat, m: Nat) -> Real: ...
def pq(A: Nat, a: Nat, k: Nat, m: Nat) -> Real: ...
def ss(A: Nat, a: Nat, k: Nat) -> Real: ...
def la(A: Nat, a: Nat, k: Nat) -> Real: ...
def ta(x: Nat, A: Nat, a: Nat) -> Real: ...
def MX(x: Nat, A: Nat, a: Nat, b: Nat) -> Real: ...
def GX(x: Nat, A: Nat, a: Nat, B: Nat, b: Nat) -> Real: ...
def od(k: Nat) -> Real: ...
def og(k: Nat) -> Real: ...
def gep2() -> Real: ...
def geps() -> Real: ...
def obr(x: Real) -> Real:
    return sum(od(k)*exp(-og(k)*x) for k in range(6))
assert all(od(k)*og(k)<=0 and 0<=og(k) for k in range(6)) and 0<obr(0) and 1<=2/sqrt(pi)*0.048*obr(5.2**2) and og(0)==0 and all(od(k+1)<=0 for k in range(5))
assert all(1<=(1/((i+1)/50000)-Kf(1,((i+1)/50000)**2))*(exp(1.1*(i/50000)**2)*obr((i/50000)**2)) for i in range(260000))
assert nP()<=nQ() and nQ()<=nV() and all(loc(A,m)<N2 for A in range(10) for m in range(nV())) and all(2.5<=ga(loc(A,m)) for A in range(10) for m in range(nP())) and all(0.8<=ga(loc(A,m)) for A in range(10) for m in range(nQ()))
def Sl(A: Nat, m: Nat, n: Nat) -> Real:
    return Sg(loc(A,m),loc(A,n))
@table(10)
def phn(A: Nat) -> Real:
    return sum(ph0(A,m)*sum(ph0(A,n)*Sl(A,m,n) for n in range(nV())) for m in range(nV()))
@table(10,nV())
def ph(A: Nat, m: Nat) -> Real:
    return 1/sqrt(phn(A))*ph0(A,m)
assert all(0<phn(A) and all(0<ta(x,A,a) for x in range(2) for a in range(5)) and all(m<nP() or (ph0(A,m)==0 and all(xi(A,a,m)==0 and all(pp(A,a,k,m)==0 for k in range(nK())) for a in range(5))) for m in range(nV())) and all(m<nQ() or all(et(A,a,m)==0 and all(pq(A,a,k,m)==0 for k in range(nK())) for a in range(5)) for m in range(nV())) for A in range(10))
@table(10,5,nP(),nQ())
def tt(A: Nat, a: Nat, m: Nat, n: Nat) -> Real:
    return ph(A,m)*et(A,a,n)+xi(A,a,m)*ph(A,n)+sum(ss(A,a,k)*(pp(A,a,k,m)*pq(A,a,k,n)) for k in range(nK()))
@table(12,12,12,12,6)
def o1(i: Nat, j: Nat, k: Nat, l: Nat, t: Nat) -> Real:
    return od(t)*(1/sqrt(1+(og(t)-1.1)*(1/(ea(i)+ea(j))+1/(ea(k)+ea(l))))**3)
@table(12,12,12,12,6)
def o2(i: Nat, j: Nat, k: Nat, l: Nat, t: Nat) -> Real:
    return -((og(t)-1.1)/(1+(og(t)-1.1)*(1/(ea(i)+ea(j))+1/(ea(k)+ea(l)))))
def Om(i: Nat, j: Nat, k: Nat, l: Nat) -> Real:
    r = pd(i,j,k,l)
    return Sg(i,j)*Sg(k,l)*sum(o1(cl(i),cl(j),cl(k),cl(l),t)*exp(o2(cl(i),cl(j),cl(k),cl(l),t)*r) for t in range(6))
def oth() -> Real: ...
def Os(i: Nat, j: Nat, k: Nat, l: Nat) -> Real:
    return 0 if Sg(i,j)*Sg(k,l)*(o1(cl(i),cl(j),cl(k),cl(l),0)*exp(o2(cl(i),cl(j),cl(k),cl(l),0)*pd(i,j,k,l)))<oth() else Om(i,j,k,l)
@table(10,5)
def tabs(A: Nat, a: Nat) -> Real:
    return sum(abs(tt(A,a,m,n)) for m in range(nP()) for n in range(nQ()))
def gerr(x: Nat, A: Nat, B: Nat) -> Real:
    @table(nP(),nQ(),nP(),nQ())
    def O(m: Nat, n: Nat, k: Nat, l: Nat) -> Real:
        return Os(loc(A,m),loc(B,k),loc(A,n),loc(B,l)) if x==0 else Os(loc(A,m),loc(B,l),loc(A,n),loc(B,k))
    @table(5,nP(),nQ())
    def H(b: Nat, m: Nat, n: Nat) -> Real:
        return sum(tt(B,b,k,l)*O(m,n,k,l) for k in range(nP()) for l in range(nQ()))
    return sum(abs(sum(tt(A,a,m,n)*H(b,m,n) for m in range(nP()) for n in range(nQ()))-GX(x,A,a,B,b))+tabs(A,a)*(tabs(B,b)*abs(oth())) for a in range(5) for b in range(5))
assert all(gerr(x,10-1-A,B)<=geps()+dl(10-1-A,B,gep2()) for A in range(10) for B in range(10-A) for x in range(2))
assert all(GX(x,A,a,B,b)==GX(x,B,b,A,a) for x in range(2) for A in range(10) for a in range(5) for B in range(10) for b in range(5))
def Gs(x: Nat, i: Nat, j: Nat) -> Real:
    return dl(i//5,j//5,MX(x,i//5,i%5,j%5))-GX(x,i//5,i%5,j//5,j%5)
assert psd(50, lambda i, j: Gs(0,i,j)+Gs(1,i,j)-dl(i,j,100*geps()+10*gep2())) and psd(50, lambda i, j: Gs(0,i,j)-Gs(1,i,j)-dl(i,j,100*geps()+10*gep2()))
@table(10,5,nV())
def av(A: Nat, a: Nat, m: Nat) -> Real:
    return 2*et(A,a,m)-sum(MX(0,A,a,b)*vv(A,b,m) for b in range(5))-sum(ss(A,a,k)**2 for k in range(nK()))*vv(A,a,m)
@table(10,5,nV())
def bv(A: Nat, a: Nat, m: Nat) -> Real:
    return 2*xi(A,a,m)-sum(MX(1,A,a,b)*vv(A,b,m) for b in range(5))
@table(10,5)
def cA(A: Nat, a: Nat) -> Real:
    return sum(ph(A,m)*sum(av(A,a,n)*Sl(A,m,n) for n in range(nV())) for m in range(nV()))
@table(10,5)
def cB(A: Nat, a: Nat) -> Real:
    return sum(ph(A,m)*sum(bv(A,a,n)*Sl(A,m,n) for n in range(nV())) for m in range(nV()))
@table(10,5)
def cV(A: Nat, a: Nat) -> Real:
    return sum(ph(A,m)*sum(vv(A,a,n)*Sl(A,m,n) for n in range(nV())) for m in range(nV()))
@table(10,5)
def hp(A: Nat, a: Nat) -> Real:
    return sum((av(A,a,m)+ta(0,A,a)*vv(A,a,m))*sum((av(A,a,n)+ta(0,A,a)*vv(A,a,n))*Sl(A,m,n) for n in range(nV())) for m in range(nV()))/(2*ta(0,A,a))+sum((bv(A,a,m)-ta(1,A,a)*vv(A,a,m))*sum((bv(A,a,n)-ta(1,A,a)*vv(A,a,n))*Sl(A,m,n) for n in range(nV())) for m in range(nV()))/(2*ta(1,A,a))
@table(10,5,nK())
def pw(A: Nat, a: Nat, k: Nat) -> Real:
    return sum(pq(A,a,k,m)*sum(pq(A,a,k,n)*Sl(A,m,n) for n in range(nV())) for m in range(nV()))+sum((pq(A,a,k,m)-la(A,a,k)*pp(A,a,k,m))*sum((pq(A,a,k,n)-la(A,a,k)*pp(A,a,k,n))*Sl(A,m,n) for n in range(nV())) for m in range(nV()))
@table(10,nV(),nV())
def LL(A: Nat, m: Nat, n: Nat) -> Real:
    return sum((2*av(A,a,m)-bv(A,a,m))*vv(A,a,n)+ph(A,m)*((2*cB(A,a)-cA(A,a))*vv(A,a,n)+cV(A,a)*(2*bv(A,a,n)-av(A,a,n))+hp(A,a)*ph(A,n))-sum(pw(A,a,k)*(pp(A,a,k,m)*pp(A,a,k,n)) for k in range(nK())) for a in range(5))
Lc = sum(cV(A,a)*(2*cA(A,a)-4*cB(A,a))-2*hp(A,a) for A in range(10) for a in range(5))
#@ pool
# ---- the one-electron inequality
NP = N2+N1()
def un() -> Nat: ...
def cnt(m: Nat) -> Nat:
    return 1 if m<N2 else 16
def cn2(m: Nat, A: Nat) -> Nat:
    return rn(0,ty(A)) if N2<=m and A<15 else 1
def pb(m: Nat, A: Nat, k: Nat) -> Real:
    return ra(0,ty(A),k) if N2<=m and A<15 else 0
def pcf(m: Nat, A: Nat, k: Nat) -> Real:
    return 1 if m<N2 else rw(0,ty(A),k) if A<15 else -kap()
def pm(m: Nat) -> Nat:
    return m if m<N2 else m-N2
@table(NP,16,un())
def us(m: Nat, A: Nat, k: Nat) -> Real:
    return 1/(ga(pm(m))+pb(m,A,k))
@table(NP,16,un(),3)
def uc(m: Nat, A: Nat, k: Nat, d: Nat) -> Real:
    return (ga(pm(m))*gc(pm(m),d)+pb(m,A,k)*rc(A%15,d))/(ga(pm(m))+pb(m,A,k))
@table(NP,16,un())
def uw(m: Nat, A: Nat, k: Nat) -> Real:
    return pcf(m,A,k)*(ms(us(m,A,k))*exp(-(ga(pm(m))*pb(m,A,k)/(ga(pm(m))+pb(m,A,k)))*sum((gc(pm(m),d)-rc(A%15,d))**2 for d in range(3))))
def tau0(m: Nat) -> Real: ...
@table(NP)
def tau(m: Nat) -> Real:
    return exp(tau0(m))
@table(NP,16,un())
def ub(m: Nat, A: Nat, k: Nat) -> Real:
    return abs(uw(m,A,k))*sqrt(Kf(us(m,A,k),0))/tau(m)
@table(NP)
def ut(m: Nat) -> Real:
    return sum(tau(m) for A in range(cnt(m)) for k in range(cn2(m,A)))
@table(NP,NP)
def GP0(m: Nat, n: Nat) -> Real:
    return sum(uw(m,A,k)*sum(0 if ub(m,A,k)*ub(n,B,l)<1 else uw(n,B,l)*Kf(us(m,A,k)+us(n,B,l),sq3(uc(m,A,k,0)-uc(n,B,l,0),uc(m,A,k,1)-uc(n,B,l,1),uc(m,A,k,2)-uc(n,B,l,2))) for B in range(cnt(n)) for l in range(cn2(n,B))) for A in range(cnt(m)) for k in range(cn2(m,A))) if n<=m else 0
@table(NP,NP)
def GP(m: Nat, n: Nat) -> Real:
    return (GP0(m,n) if n<=m else GP0(n,m))+dl(m,n,NP*ut(m)**2)
@table(NP,N2)
def SP0(m: Nat, n: Nat) -> Real:
    return sum(uw(m,A,k)*gk(ga(n),us(m,A,k),sum((uc(m,A,k,d)-gc(n,d))**2 for d in range(3))) for A in range(cnt(m)) for k in range(cn2(m,A)))
@table(N2,NP)
def SP(l: Nat, m: Nat) -> Real:
    return sum(Cb(l,n)*SP0(m,n) for n in range(l+1))
def Pg(i: Nat, j: Nat) -> Real:
    return Sg(i,j)*(sum(Zt(ty(A))*Kf(ps(i,j),pn(i,j,A))-sum(qq(ty(A),m)*Kf(ps(i,j)+(qs(ty(A),m)+1),pn(i,j,A)) for m in range(4))+(e0()+sum(rw(1,ty(A),k)*gk(ra(1,ty(A),k),ps(i,j),pn(i,j,A)) for k in range(rn(1,ty(A))))) for A in range(15))-kap())
@table(N1(),N1())
def Pg0(i: Nat, j: Nat) -> Real:
    return Pg(i,j) if j<=i else 0
def Pg1(i: Nat, j: Nat) -> Real:
    return Pg0(i,j) if j<=i else Pg0(j,i)
@table(N1(),N1())
def P1(m: Nat, j: Nat) -> Real:
    return sum(Cb(j,n)*Pg1(m,n) for n in range(j+1))
@table(N1(),N1())
def Pm(i: Nat, j: Nat) -> Real:
    return sum(Cb(i,m)*P1(m,j) for m in range(i+1))
@table(N1(),Nd())
def Um(i: Nat, l: Nat) -> Real:
    return sum(Cb(i,m)*SP(N1()+l,N2+m) for m in range(i+1))
tht = th1()+8*sum(eps(ty(A)) for A in range(15))
th3 = 1-tht-th2()
#@ main
def nF() -> Nat: ...
def lp() -> Nat: ...
def ln() -> Nat: ...
def Fr(j: Nat, m: Nat) -> Real: ...
def Fl(x: Nat, A: Nat, j: Nat, m: Nat) -> Real: ...
assert all(psd(nV(), lambda m, n: LL(A,m,n)-sum(Fl(0,A,j,m)*Fl(0,A,j,n) for j in range(lp()))+sum(Fl(1,A,j,m)*Fl(1,A,j,n) for j in range(ln()))) for A in range(10))
def Fs(x: Nat, A: Nat, j: Nat, m: Nat) -> Real:
    return sum(dl(loc(A,n),m,Fl(x,A,j,n)) for n in range(nV()))
Np = 10*lp()+nF()
Nn = 10*ln()
@table(Np,N2)
def Fp(j: Nat, m: Nat) -> Real:
    return Fs(0,j//lp(),j%lp(),m) if j<10*lp() else Fr(j-10*lp(),m)
@table(Nn,N2)
def Fn(j: Nat, m: Nat) -> Real:
    return Fs(1,j//ln(),j%ln(),m)
@table(N2,Np)
def Sp(l: Nat, j: Nat) -> Real:
    return sum(Fp(j,m)*SP(l,m) for m in range(N2))
@table(N2,Nn)
def Sn(l: Nat, j: Nat) -> Real:
    return sum(Fn(j,m)*SP(l,m) for m in range(N2))
def Sd(l: Nat, j: Nat) -> Real: ...
NX = N2+Nn
@table(NX,NP)
def Am(i: Nat, m: Nat) -> Real:
    return (-sum(Sd(i,j)*Fp(j,m) for j in range(Np)) if m<N2 else (Cb(i,m-N2) if i<N1() and m-N2<i+1 else 0)) if i<N2 else (Fn(i-N2,m) if m<N2 else 0)
@table(NX,NP)
def G1(j: Nat, m: Nat) -> Real:
    return sum(Am(j,n)*GP(m,n) for n in range(NP))
@table(N2,NP)
def SQ(l: Nat, m: Nat) -> Real:
    return sum(Cq(l,n)*SP(n,m) for n in range(l+1))
@table(NX,N2)
def SL(i: Nat, l: Nat) -> Real:
    return sum(Am(i,m)*SQ(l,m) for m in range(NP))
@table(NX,NX)
def GL0(i: Nat, j: Nat) -> Real:
    return sum(Am(i,m)*G1(j,m) for m in range(NP))/(2*pi)-0.99998*sum(SL(i,l)*SL(j,l) for l in range(N2)) if j<=i else 0
def GL(i: Nat, j: Nat) -> Real:
    return GL0(i,j) if j<=i else GL0(j,i)
def QV(i: Nat, j: Nat) -> Real:
    return (Pm(i,j) if j<N1() else 2*Um(i,j-N1())) if i<N1() else (0 if j<N1() else tht*Tm(i,j)+Wc(i-N1(),j-N1()))
assert 0<show(th3) and psd(NX, lambda i, j: ((Tm(i,j)-QV(i,j)+sum(Sp(i,l)*Sp(j,l) for l in range(Np))-sum((Sp(i,l)-Sd(i,l))*(Sp(j,l)-Sd(j,l)) for l in range(Np)) if j<N2 else -2*Sn(i,j-N2)) if i<N2 else (0 if j<N2 else dl(i-N2,j-N2,1)))-GL(i,j)/th3)
trR = sum(sum(Fr(j,m)*sum(Fr(j,n)*Sg(m,n) for n in range(N2)) for m in range(N2)) for j in range(nF()))
Dq = sum(qq(ty(A),m)*sum(qq(ty(B),n)*Kf(qs(ty(A),m)+qs(ty(B),n)+1,rr(A,B)) for B in range(15) for n in range(4)) for A in range(15) for m in range(4))
assert -494.9527<=show(Enn+Lc-2*trR-70*kap()-Dq/2-35*Kf(1,0))
#@ hf
# ---- a Slater determinant
def Ch(k: Nat, m: Nat) -> Real: ...
@table(35,NH())
def O1(l: Nat, m: Nat) -> Real:
    return sum(Ch(l,n)*Sg(N2+m,N2+n) for n in range(NH()))
@table(35,35)
def Oh(k: Nat, l: Nat) -> Real:
    return sum(Ch(k,m)*O1(l,m) for m in range(NH()))
@table(35,35)
def Ah(k: Nat, i: Nat) -> Real:
    return dl(k,i,1)-sum(sum(Ah(j,l)*Oh(k,l) for l in range(35))/sum(Ah(j,l)*sum(Ah(j,m)*Oh(l,m) for m in range(35)) for l in range(35))*Ah(j,i) for j in range(k))
@table(35)
def nh(j: Nat) -> Real:
    return sum(Ah(j,l)*sum(Ah(j,m)*Oh(l,m) for m in range(35)) for l in range(35))
assert all(0<nh(j) for j in range(35))
@table(35,NH())
def Co(k: Nat, m: Nat) -> Real:
    return 1/sqrt(nh(k))*sum(Ah(k,l)*Ch(l,m) for l in range(35))
@table(NH(),NH())
def Ph(m: Nat, n: Nat) -> Real:
    return sum(Co(k,m)*Co(k,n) for k in range(35))
def tw(i: Nat, j: Nat) -> Real:
    return 1 if i==j else 2
@table(NH(),NH())
def hk(m: Nat, n: Nat) -> Real:
    return Kf(ps(N2+m,N2+n),0)
@table(NH(),NH())
def hs(m: Nat, n: Nat) -> Real:
    return tw(m,n)*Sg(N2+m,N2+n)
def hterm(m: Nat, n: Nat, k: Nat, l: Nat) -> Real:
    c = hs(m,n)*hs(k,l)*(4*Ph(m,n)*Ph(k,l)-Ph(m,k)*Ph(n,l)-Ph(m,l)*Ph(n,k))
    b = abs(c)*hk(m,n)
    return b if b<0.000000003 else c*Kf(ps(N2+m,N2+n)+ps(N2+k,N2+l),pd(N2+m,N2+n,N2+k,N2+l))
@table(NH())
def hrow(m: Nat) -> Real:
    return sum(tw(m,k)*sum(hterm(m,n,k,l) for n in range(m+1) for l in range(k+1)) for k in range(m+1))
E1 = sum(Ph(m,n)*(Tg(N2+m,N2+n)-Sg(N2+m,N2+n)*sum(Zt(ty(A))*Kf(ps(N2+m,N2+n),pn(N2+m,N2+n,A)) for A in range(15))) for m in range(NH()) for n in range(NH()))
assert show(2*E1+sum(hrow(m) for m in range(NH()))/2+Enn) < -464.3784
```

The certificate's arrays, by value or by size: qq: 3 × 4; qs = [[0.05, 0.7, 1.5, 4.0], [0.05, 0.7, 1.5, 4.0], [0.3, 0.8, 1.8, 4.0]]; rn = [[9, 9, 4], [17, 17, 25], [18, 18, 25]]; ra: 3 × 3 × 40; rw: 3 × 3 × 40; eps = [0.0007, 0.0006, 2e-05]; nr = 360280; rg: 360281; e0 = 3e-05; w0 = 0.001; un = 9; root = 7040; lo: 7041 × 3; hi: 7041 × 3; ax: 7041; ch: 7041 × 2; ca: 7041; cz: 7041; cm: 3327; nc = 3327; ne = 483; ed: 483; ka: 47; kw: 47; kg: 100000; nkg = 99999; nk = 47; cu: 3327; cla: 3327; kap = 0.08; th1 = 0.42; N1 = 490; Nd = 202; NH = 241; th2 = 0.29; Ch: 35 × 241; gc: 933 × 3; ea0: 181; cl: 933; Cb: 692 × 692; Cq: 692 × 692; loc: 10 × 43; tau0: 1182; Wc: 202 × 202; nP = 29; nQ = 39; nV = 43; nK = 12; ph0: 10 × 43; vv: 10 × 5 × 43; et: 10 × 5 × 43; xi: 10 × 5 × 43; pp: 10 × 5 × 12 × 43; pq: 10 × 5 × 12 × 43; ss: 10 × 5 × 12; la: 10 × 5 × 12; od: 6; og = [0.0, 0.05990633294911623, 0.9999023029625974, 10.139398049537528, 67.92919520443853, 585.3707420781741]; ta: 2 × 10 × 5; MX: 2 × 10 × 5 × 5; geps = 6e-07; gep2 = 3.2e-06; oth = 1.0616401782738021e-18; GX: 2 × 10 × 5 × 10 × 5; Fl: 2 × 10 × 43 × 43; lp = 5; ln = 38; Fr: 35 × 692; nF = 35; Sd: 692 × 85.

The calls to `show` printed:

```text
[0.2372000000000000378215688 +/- 5.43e-20]
[-494.9526925631084757206679 +/- 5.55e-11]
[-464.3785224873078869844978 +/- 5.15e-5]
```

## Proof

Comments that start with `-->` or `/->` are Lean's own output: what is new in the first goal and its hypotheses before the next tactic, apart from very long entries. In them, … is a subterm that hasn't changed since that goal or hypothesis was last shown.

```lean
-- Left out here: 25 repetitive declarations (f0, f1, f2, …, f24).
noncomputable section
open MeasureTheory Real Finset Function
open Numerics hiding erf
section has
variable {α β ι : Type*} [MeasurableSpace α] [MeasurableSpace β] {μ : Measure α} {ν : Measure β} {f g : α → ℝ} {a b : ℝ}
structure HasM (μ : Measure α) (f : α → ℝ) (a : ℝ) : Prop where
  i : Integrable f μ
  e : ∫ x, f x ∂μ = a
notation "Has" => HasM volume
lemma MeasureTheory.Integrable.has (h : Integrable f μ) : HasM μ f (∫ x, f x ∂μ) := ⟨h, rfl⟩
lemma HasM.of_ne (h : ∫ x, f x ∂μ = a) (n : a ≠ 0) : HasM μ f a := ⟨.of_integral_ne_zero (h ▸ n), h⟩
lemma HasM.ae (h : HasM μ f a) (e : ∀ᵐ x ∂μ, f x = g x) : HasM μ g a := ⟨h.i.congr e, by rw [← h.e, integral_congr_ae e]⟩
lemma HasM.cg (h : HasM μ f a) (e : ∀ x, g x = f x) (k : b = a) : HasM μ g b := k ▸ h.ae (.of_forall fun x => (e x).symm)
lemma HasM.add (h : HasM μ f a) (k : HasM μ g b) : HasM μ (fun x => f x + g x) (a+b) := ⟨h.i.add k.i, by rw [integral_add h.i k.i, h.e, k.e]⟩
lemma HasM.sub (h : HasM μ f a) (k : HasM μ g b) : HasM μ (fun x => f x - g x) (a-b) := ⟨h.i.sub k.i, by rw [integral_sub h.i k.i, h.e, k.e]⟩
lemma HasM.mul (h : HasM μ f a) (c : ℝ) : HasM μ (fun x => c * f x) (c*a) := ⟨h.i.const_mul c, by rw [integral_const_mul, h.e]⟩
lemma HasM.zero : HasM μ (fun _ => 0) 0 := ⟨by simp, by simp⟩
lemma HasM.sum (s : Finset ι) {f : ι → α → ℝ} {a : ι → ℝ} (h : ∀ i ∈ s, HasM μ (f i) (a i)) : HasM μ (fun x => ∑ i ∈ s, f i x) (∑ i ∈ s, a i) :=
  ⟨integrable_finset_sum _ fun i k => (h i k).i, by rw [integral_finset_sum _ fun i k => (h i k).i]; /-> ⊢ ∑ i ∈ s, ∫ (a : α), f i a ∂μ = ∑ i ∈ s, a i -/ exact sum_congr rfl fun i k => (h i k).e⟩
lemma HasM.rs (n : ℕ) {f : ℕ → α → ℝ} {a : ℕ → ℝ} (h : ∀ i < n, HasM μ (f i) (a i)) : HasM μ (fun x => ∑ i ∈ range n, f i x) (∑ i ∈ range n, a i) :=
  .sum _ fun i k => h i (mem_range.1 k)
lemma HasM.lae (h : HasM μ f a) (k : HasM μ g b) (e : ∀ᵐ x ∂μ, f x ≤ g x) : a ≤ b := h.e ▸ k.e ▸ integral_mono_ae h.i k.i e
lemma HasM.le (h : HasM μ f a) (k : HasM μ g b) (e : ∀ x, f x ≤ g x) : a ≤ b := h.lae k (.of_forall e)
lemma HasM.eq (h : HasM μ f a) (k : HasM μ g b) (e : ∀ x, f x = g x) : a = b := le_antisymm (h.le k fun x => (e x).le) (k.le h fun x => (e x).ge)
lemma HasM.comp (h : HasM μ f a) {T : β → α} (m : MeasurePreserving T ν μ) : HasM ν (fun x => f (T x)) a :=
  ⟨m.integrable_comp_of_integrable h.i, by rw [← integral_map m.aemeasurable (m.map_eq ▸ h.i.1), m.map_eq, h.e]⟩
variable [SFinite μ] [SFinite ν]
lemma HasM.prod {g : β → ℝ} (h : HasM μ f a) (k : HasM ν g b) : HasM (μ.prod ν) (fun z => f z.1 * g z.2) (a*b) :=
  ⟨h.i.mul_prod k.i, by rw [integral_prod_mul, h.e, k.e]⟩
lemma HasM.fst {F : α × β → ℝ} (h : HasM (μ.prod ν) F a) : HasM μ (fun x => ∫ y, F (x,y) ∂ν) a :=
  ⟨h.i.integral_prod_left, by rw [← integral_prod _ h.i, h.e]⟩
lemma HasM.snd {F : α × β → ℝ} (h : HasM (μ.prod ν) F a) : HasM ν (fun y => ∫ x, F (x,y) ∂μ) a :=
  (h.comp Measure.measurePreserving_swap).fst
lemma tonelli {k : α → β → ℝ} (h : HasM μ (fun x => f x * g x) a) (e : ∀ᵐ x ∂μ, HasM ν (k x) (g x))
    (p : ∀ x y, 0 ≤ k x y) (m : Measurable fun z : α × β => f z.1 * k z.1 z.2) : HasM (μ.prod ν) (fun z => f z.1 * k z.1 z.2) a := by
  have i : Integrable (fun z : α × β => f z.1 * k z.1 z.2) (μ.prod ν) := by
    refine (integrable_prod_iff m.aestronglyMeasurable).2 ⟨e.mono fun x h => h.i.const_mul (f x), h.i.norm.congr (e.mono fun x h => ?_)⟩
    --> x : α;  h : HasM ν (k x) (g x)
    --> ⊢ (fun a => ‖f a * g a‖) x = (fun x => ∫ (y : β), ‖f (x, y).1 * k (x, y).1 (x, y).2‖ ∂ν) x
    simp [abs_of_nonneg (p _ _), integral_const_mul, ← h.e, abs_of_nonneg (integral_nonneg (f := k x) (p x))]
  exact ⟨i, by rw [integral_prod _ i]; /-> ⊢ ∫ (x : α), ∫ (y : β), f (x, y).1 * k (x, y).1 (x, y).2 ∂ν ∂μ = a -/ exact (h.ae (e.mono fun x h => (h.mul (f x)).e.symm)).e⟩
end has

section bi
variable {α β : Type*} [MeasureSpace α] [MeasureSpace β] {f g : α → ℝ}
structure BI (f : α → ℝ) : Prop where
  m : Measurable f
  i : Integrable f
  b : ∃ C, ∀ x, |f x| ≤ C
lemma BI.bmul (h : BI f) (m : Measurable g) (b : ∃ C, ∀ x, |g x| ≤ C) : BI fun x => f x * g x := by
  obtain ⟨C,c⟩ := b; obtain ⟨D,d⟩ := h.b
  --> C : ℝ;  c : ∀ (x : α), |g x| ≤ C;  D : ℝ;  d : ∀ (x : α), |f x| ≤ D
  exact ⟨h.m.mul m, h.i.mul_bdd m.aestronglyMeasurable (.of_forall c), D*C, fun x => by rw [abs_mul]; /-> x : α  ⊢ |f x| * |g x| ≤ D * C -/ exact mul_le_mul (d x) (c x) (abs_nonneg _) ((abs_nonneg _).trans (d x))⟩
lemma BI.mul (h : BI f) (k : BI g) : BI fun x => f x * g x := h.bmul k.m k.b
variable (α) in
def BS : Submodule ℝ (α → ℝ) where
  carrier := {f | BI f}
  zero_mem' := ⟨measurable_const, integrable_zero _ _ _, 0, by simp⟩
  add_mem' := fun ⟨m,i,C,c⟩ ⟨n,j,D,d⟩ => ⟨m.add n, i.add j, C+D, fun x => (abs_add_le _ _).trans (add_le_add (c x) (d x))⟩
  smul_mem' := fun a f h => by
    --> ⊢ a • f ∈ {f | BI f}
    have := BI.bmul (g := fun _ => a) h measurable_const ⟨|a|, by simp⟩
    --> this : BI fun x => f x * a
    simp only [mul_comm _ a] at this; /-> this : BI fun x => a * f x -/ exact this
lemma BI.cmul (h : BI f) (c : ℝ) : BI fun x => c * f x := (BS α).smul_mem c h
lemma BI.add (h : BI f) (k : BI g) : BI fun x => f x + g x := (BS α).add_mem h k
lemma BI.sum {ι : Type*} (s : Finset ι) {f : ι → α → ℝ} (h : ∀ i ∈ s, BI (f i)) : BI fun x => ∑ i ∈ s, f i x := by
  rw [← Finset.sum_fn]; /-> ⊢ BI (∑ c ∈ s, f c) -/ exact (BS α).sum_mem h
lemma BI.prod {g : β → ℝ} (h : BI f) (k : BI g) : BI fun z : α × β => f z.1 * g z.2 := by
  obtain ⟨C,c⟩ := k.b; obtain ⟨D,d⟩ := h.b
  --> C : ℝ;  c : ∀ (x : β), |g x| ≤ C;  D : ℝ;  d : ∀ (x : α), |f x| ≤ D
  exact ⟨(h.m.comp measurable_fst).mul (k.m.comp measurable_snd), h.i.mul_prod k.i, D*C, fun x => by rw [abs_mul]; /-> x : α × β  ⊢ |f x.1| * |g x.2| ≤ D * C -/ exact mul_le_mul (d _) (c _) (abs_nonneg _) ((abs_nonneg _).trans (d x.1))⟩
lemma BI.ind {s : Set α} (m : MeasurableSet s) (v : volume s ≠ ⊤) : BI (s.indicator fun _ => (1:ℝ)) :=
  ⟨measurable_const.indicator m, (integrable_indicator_iff m).2 (integrableOn_const v), 1, fun x => by by_cases h : x ∈ s <;> simp [h]⟩
end bi

abbrev SS := SchwartzMap Space ℝ
lemma sbi (f : SS) : BI f := ⟨f.continuous.measurable, f.integrable, _, f.norm_le_seminorm ℝ⟩
lemma nsq (x : Space) : ‖x‖^2 = ∑ k, x k^2 := EuclideanSpace.real_norm_sq_eq x
lemma aene (c : Space) : ∀ᵐ x : Space, 0 < ‖x-c‖ := by
  filter_upwards [Measure.ae_ne volume c] with x h; simpa [sub_eq_zero]
lemma aene2 : ∀ᵐ z : Space × Space, 0 < ‖z.1-z.2‖ :=
  (Measure.ae_prod_iff_ae_ae (measurableSet_lt (by fun_prop) (by fun_prop))).2 (.of_forall fun x => by simpa only [norm_sub_rev x] using aene x)
lemma sing (k : ℕ) (hk : k < 3) : ∃ h : Space → ℝ, Integrable h ∧ ∀ x, 0 ≤ h x ∧ 1/‖x‖^k ≤ 1 + h x := by
  refine ⟨(Metric.ball 0 1).indicator fun x => 1/‖x‖^k, (integrable_indicator_iff measurableSet_ball).2 ?_, fun x => ?_⟩
  --> ⊢ IntegrableOn (fun x => 1 / ‖x‖ ^ k) (Metric.ball 0 1) volume
  · exact integrableOn_ball_of_norm_le_rpow (C := 1) (α := k) (by simp) (by simpa) (.of_forall fun x => by simp) (Measurable.aestronglyMeasurable (by fun_prop))
  --> x : Space
  --> ⊢ 0 ≤ (Metric.ball 0 1).indicator (fun x => 1 / ‖x‖ ^ k) x ∧ 1 / ‖x‖ ^ k ≤ 1 + (Metric.ball 0 1).indicator (fun x => 1 / ‖x‖ ^ k) x
  · by_cases h : ‖x‖ < 1 <;> simp [h]
    --> h : ¬‖x‖ < 1  ⊢ (‖x‖ ^ k)⁻¹ ≤ 1
    exact inv_le_one_of_one_le₀ (one_le_pow₀ (not_lt.1 h))
lemma BI.sg {f : Space → ℝ} (hf : BI f) (c : Space) (k : ℕ) (hk : k < 3) : Integrable fun x => f x * (1/‖x-c‖^k) := by
  obtain ⟨h,i,b⟩ := sing k hk; obtain ⟨m,j,C,d⟩ := hf
  --> h : Space → ℝ;  i : Integrable h volume;  b : ∀ (x : Space), 0 ≤ h x ∧ 1 / ‖x‖ ^ k ≤ 1 + h x
  --> m : Measurable f;  j : Integrable f volume;  C : ℝ;  d : ∀ (x : Space), |f x| ≤ C
  refine (j.abs.add ((i.comp_sub_right c).const_mul C)).mono' (Measurable.aestronglyMeasurable (by fun_prop)) (.of_forall fun x => ?_)
  --> x : Space  ⊢ ‖f x * (1 / ‖x - c‖ ^ k)‖ ≤ ((fun a => |f a|) + fun x => C * h (x - c)) x
  obtain ⟨p,q⟩ := b (x-c)
  --> p : 0 ≤ h (x - c);  q : 1 / ‖x - c‖ ^ k ≤ 1 + h (x - c)
  rw [norm_mul, norm_of_nonneg (r := 1/_) (by positivity), norm_eq_abs, Pi.add_apply]
  --> ⊢ |f x| * (1 / ‖x - c‖ ^ k) ≤ |f x| + C * h (x - c)
  nlinarith [d x, abs_nonneg (f x)]
lemma BI.c1 {f : Space → ℝ} (hf : BI f) (c : Space) : Integrable fun x => f x * (1/‖x-c‖) := by simpa using hf.sg c 1 (by simp)
lemma BI.c2 {f g : Space → ℝ} (hf : BI f) (hg : BI g) : Integrable fun z : Space × Space => f z.1 * g z.2 * (1/‖z.1-z.2‖) := by
  obtain ⟨h,i,b⟩ := sing 1 (by simp); obtain ⟨m,j,C,d⟩ := hf; have := hg.m
  --> h : Space → ℝ;  i : Integrable h volume;  b : ∀ (x : Space), 0 ≤ h x ∧ 1 / ‖x‖ ^ 1 ≤ 1 + h x
  --> m : Measurable f;  j : Integrable f volume;  C : ℝ;  d : ∀ (x : Space), |f x| ≤ C
  --> this : Measurable g
  refine ((j.mul_prod hg.i).abs.add ((hg.i.abs.convolution_integrand (ContinuousLinearMap.mul ℝ ℝ) i).const_mul C)).mono' (Measurable.aestronglyMeasurable (by fun_prop)) (.of_forall fun x => ?_)
  --> x : Space × Space
  --> ⊢ ‖f x.1 * g x.2 * (1 / ‖x.1 - x.2‖)‖ ≤ ((fun a => |f a.1 * g a.2|) + fun x => C * ((ContinuousLinearMap.mul ℝ ℝ) |g x.2|) (h (x.1 - x.2))) x
  obtain ⟨p,q⟩ := b (x.1-x.2)
  --> p : 0 ≤ h (x.1 - x.2);  q : 1 / ‖x.1 - x.2‖ ^ 1 ≤ 1 + h (x.1 - x.2)
  rw [norm_mul, norm_of_nonneg (r := 1/_) (by positivity), norm_eq_abs, Pi.add_apply]
  --> ⊢ |f x.1 * g x.2| * (1 / ‖x.1 - x.2‖) ≤ |f x.1 * g x.2| + …
  simp only [abs_mul, ContinuousLinearMap.mul_apply', pow_one] at *
  --> b : ∀ (x : Space), 0 ≤ h x ∧ 1 / ‖x‖ ≤ 1 + h x;  q : 1 / ‖x.1 - x.2‖ ≤ 1 + h (x.1 - x.2)
  --> ⊢ |f x.1| * |g x.2| * (1 / ‖x.1 - x.2‖) ≤ |f x.1| * |g x.2| + C * (|g x.2| * h (x.1 - x.2))
  nlinarith [d x.1, mul_nonneg (abs_nonneg (g x.2)) p, mul_nonneg (abs_nonneg (f x.1)) (abs_nonneg (g x.2))]

def gs (a : ℝ) (c x : Space) : ℝ := exp (-a*‖x-c‖^2)
def nn (s : ℝ) (c x : Space) : ℝ := gs (1/s) c x / ms s
lemma ms_pos {s : ℝ} (h : 0 < s) : 0 < ms s := by unfold ms; positivity
lemma nn0 (s c x) : 0 ≤ nn s c x := by unfold nn gs ms; /-> ⊢ 0 ≤ rexp (-(1 / s) * ‖x - c‖ ^ 2) / √(π * s) ^ 3 -/ positivity
lemma r32 {x : ℝ} (h : 0 ≤ x) : x ^ (3/2:ℝ) = √x^3 := by rw [sqrt_eq_rpow, ← rpow_natCast, ← rpow_mul h]; norm_num
lemma has_gs {a : ℝ} (h : 0 < a) (c) : Has (gs a c) (ms (1/a)) := by
  refine .of_ne ?_ (ms_pos (by positivity)).ne'
  --> ⊢ ∫ (x : Space), gs a c x = ms (1 / a)
  unfold gs
  --> ⊢ ∫ (x : Space), rexp (-a * ‖x - c‖ ^ 2) = ms (1 / a)
  rw [integral_sub_right_eq_self (fun x : Space => exp (-a*‖x‖^2)), GaussianFourier.integral_rexp_neg_mul_sq_norm h, ms, ← r32 (by positivity)]; /-> ⊢ (π / a) ^ (↑(Module.finrank ℝ Space) / 2) = (π * (1 / a)) ^ (3 / 2) -/ simp [div_eq_mul_inv]
lemma has_nn {s : ℝ} (h : 0 < s) (c) : Has (nn s c) 1 :=
  ((has_gs (one_div_pos.2 h) c).mul (ms s)⁻¹).cg (fun x => by unfold nn; ring) (by simp [(ms_pos h).ne'])
lemma bi_nn {s : ℝ} (h : 0 < s) (c) : BI (nn s c) := ⟨by unfold nn gs; fun_prop, (has_nn h c).i, 1/ms s, fun x => by
  --> ⊢ |nn s c x| ≤ 1 / ms s
  rw [abs_of_nonneg (nn0 _ _ _)]; /-> ⊢ nn s c x ≤ 1 / ms s -/ exact div_le_div_of_nonneg_right (by simp [gs]; positivity) (ms_pos h).le⟩
def ctr (a b : ℝ) (A B : Space) : Space := (1/(a+b)) • (a•A+b•B)
lemma gs_mul {a b : ℝ} (h : 0 < a+b) (A B x) : gs a A x * gs b B x = ms (1/(a+b)) * exp (-(a*b/(a+b))*‖A-B‖^2) * nn (1/(a+b)) (ctr a b A B) x := by
  rw [nn, mul_comm (ms _), mul_assoc, mul_div_cancel₀ _ (ms_pos (by positivity)).ne']
  --> ⊢ gs a A x * gs b B x = rexp (-(a * b / (a + b)) * ‖A - B‖ ^ 2) * gs (1 / (1 / (a + b))) (ctr a b A B) x
  simp only [gs, ← exp_add, nsq, ctr, Fin.sum_univ_three]; congr 1; simp; field_simp; ring
lemma has_gk {s b : ℝ} (h : 0 < s) (k : 0 < 1+b*s) (P C) : Has (fun x => nn s P x * gs b C x) (gk b s (‖P-C‖^2)) := by
  have e : 1/s+b = (1+b*s)/s := by field_simp
  have p : 0 < 1/s+b := by rw [e]; /-> ⊢ 0 < (1 + b * s) / s -/ positivity
  refine ((has_nn (one_div_pos.2 p) (ctr (1/s) b P C)).mul (ms (1/(1/s+b)) / ms s * exp (-(1/s*b/(1/s+b))*‖P-C‖^2))).cg (fun x => ?_) ?_
  --> x : Space
  --> ⊢ nn s P x * gs b C x = ms (1 / (1 / s + b)) / ms s * rexp (-(1 / s * b / (1 / s + b)) * ‖P - C‖ ^ 2) * nn (1 / (1 / s + b)) (ctr (1 / s) b P C) x
  · rw [nn, div_mul_eq_mul_div, gs_mul p]; /-> ⊢ ms (1 / (1 / s + b)) * … * … / ms s = ms (1 / (1 / s + b)) / ms s * rexp (-(1 / s * b / (1 / s + b)) * ‖P - C‖ ^ 2) * nn (1 / (1 / s + b)) (ctr (1 / s) b P C) x -/ ring
  --> ⊢ gk b s (‖P - C‖ ^ 2) = ms (1 / (1 / s + b)) / ms s * rexp (-(1 / s * b / (1 / s + b)) * ‖P - C‖ ^ 2) * 1
  · rw [gk, mul_one, e, one_div_div]; congr 1
    --> ⊢ 1 / √(1 + b * s) ^ 3 = ms (s / (1 + b * s)) / ms s
    · rw [ms, ms, ← mul_div_assoc, sqrt_div' _ k.le]; /-> ⊢ 1 / √(1 + b * s) ^ 3 = (√(π * s) / √(1 + b * s)) ^ 3 / √(π * s) ^ 3 -/ field_simp
    --> ⊢ rexp (-(b / (1 + b * s)) * ‖P - C‖ ^ 2) = rexp (-(1 / s * b / ((1 + b * s) / s)) * ‖P - C‖ ^ 2)
    · congr 1; /-> ⊢ -(b / (1 + b * s)) * ‖P - C‖ ^ 2 = -(1 / s * b / ((1 + b * s) / s)) * ‖P - C‖ ^ 2 -/ field_simp
lemma has_gk2 {s t b : ℝ} (h : 0 < s) (g : 0 < t) (k : 0 < 1+b*(s+t)) (P C) :
    Has (fun z : Space × Space => nn s P z.1 * nn t C z.2 * exp (-b*‖z.1-z.2‖^2)) (gk b (s+t) (‖P-C‖^2)) := by
  have p : 0 < 1+b*t := by rcases le_total 0 b with q | q <;> nlinarith
  have e : 1+b/(1+b*t)*s = (1+b*(s+t))/(1+b*t) := by field_simp; /-> ⊢ 1 + b * t + b * s = 1 + b * (s + t) -/ ring
  have := ((has_gk h (b := b/(1+b*t)) (by rw [e]; positivity) P C).mul (1/√(1+b*t)^3)).cg (g := fun x => nn s P x * gk b t (‖C-x‖^2)) (fun x => by rw [gk, gs, norm_sub_rev]; ring) rfl
  --> this : Has (fun x => nn s P x * gk b t (‖C - x‖ ^ 2)) (1 / √(1 + b * t) ^ 3 * gk (b / (1 + b * t)) s (‖P - C‖ ^ 2))
  refine (tonelli this (.of_forall fun x => has_gk g p C x) (fun x y => mul_nonneg (nn0 _ _ _) (exp_pos _).le) (by unfold nn gs; fun_prop)).cg (fun z => by rw [gs, norm_sub_rev]; ring) ?_
  --> ⊢ gk b (s + t) (‖P - C‖ ^ 2) = 1 / √(1 + b * t) ^ 3 * gk (b / (1 + b * t)) s (‖P - C‖ ^ 2)
  rw [gk, gk, e, sqrt_div k.le, ← mul_assoc]; congr 1
  --> ⊢ 1 / √(1 + b * (s + t)) ^ 3 = 1 / √(1 + b * t) ^ 3 * (1 / (√(1 + b * (s + t)) / √(1 + b * t)) ^ 3)
  · field_simp
  --> ⊢ rexp (-(b / (1 + b * (s + t))) * ‖P - C‖ ^ 2) = rexp (-(b / (1 + b * t) / ((1 + b * (s + t)) / (1 + b * t))) * ‖P - C‖ ^ 2)
  · congr 1; /-> ⊢ -(b / (1 + b * (s + t))) * ‖P - C‖ ^ 2 = -(b / (1 + b * t) / ((1 + b * (s + t)) / (1 + b * t))) * ‖P - C‖ ^ 2 -/ field_simp
def FF (x u : ℝ) : ℝ := ∫ t in 0..u, exp (-x*t^2)
def KK (s x : ℝ) : ℝ := 2/√π * FF x (1/√s)
lemma dFF (x u) : HasDerivAt (FF x) (exp (-x*u^2)) u := (Continuous.integral_hasStrictDerivAt (f := fun t => exp (-x*t^2)) (by fun_prop) 0 u).hasDerivAt
lemma FF_erf {x : ℝ} (h : 0 < x) (u) : FF x u = √π/(2*√x)*Numerics.erf (√x*u) := by
  have := intervalIntegral.integral_comp_mul_left (fun t => exp (-t^2)) (sqrt_pos.2 h).ne' (a := 0) (b := u)
  --> this : ∫ (x_1 : ℝ) in 0..u, rexp (-(√x * x_1) ^ 2) = (√x)⁻¹ • ∫ (x : ℝ) in √x * 0..√x * u, rexp (-x ^ 2)
  simp only [mul_pow, sq_sqrt h.le, mul_zero, smul_eq_mul] at this
  --> this : ∫ (x_1 : ℝ) in 0..u, rexp (-(x * x_1 ^ 2)) = (√x)⁻¹ * ∫ (x : ℝ) in 0..√x * u, rexp (-x ^ 2)
  simp only [FF, neg_mul, this, Numerics.erf]; field_simp
lemma Kf_eq {s : ℝ} (h : 0 < s) (x) : Kf s x = KK s x := by
  simp only [Kf]; split_ifs with k
  --> k : x / s < 123e-13  ⊢ 2 / √(π * s) * boys 0 (x / s) = KK s x
  · have := intervalIntegral.integral_comp_div (fun t => exp (-x*t^2)) (sqrt_pos.2 h).ne' (a := 0) (b := 1)
    --> this : ∫ (x_1 : ℝ) in 0..1, rexp (-x * (x_1 / √s) ^ 2) = √s • ∫ (x_1 : ℝ) in 0 / √s..1 / √s, rexp (-x * x_1 ^ 2)
    have e : boys 0 (x/s) = √s * FF x (1/√s) := by
      rw [zero_div] at this; refine Eq.trans ?_ this; unfold boys; congr 1; ext t; rw [div_pow, sq_sqrt h.le]; simp; /-> this : ∫ (x_1 : ℝ) in 0..1, rexp (-x * (x_1 / √s) ^ 2) = √s • ∫ (x_1 : ℝ) in 0..1 / √s, rexp (-x * x_1 ^ 2);  t : ℝ  ⊢ x / s * t ^ 2 = x * (t ^ 2 / s) -/ ring
    rw [e, KK, sqrt_mul pi_pos.le]; /-> ⊢ 2 / (√π * √s) * (√s * FF x (1 / √s)) = 2 / √π * FF x (1 / √s) -/ field_simp
  --> k : ¬x / s < 123e-13  ⊢ Numerics.erf √(x / s) / √x = KK s x
  · have p : 0 < x := (div_pos_iff_of_pos_right h).1 (by linarith)
    rw [KK, FF_erf p, sqrt_div p.le, mul_one_div]; /-> ⊢ Numerics.erf (√x / √s) / √x = 2 / √π * (√π / (2 * √x) * Numerics.erf (√x / √s)) -/ field_simp
abbrev μp : Measure ℝ := volume.restrict (Set.Ioi 0)
lemma has_inv {r : ℝ} (h : 0 < r) : HasM μp (fun t => 2/√π*exp (-t^2*r^2)) (1/r) := by
  refine ((HasM.of_ne (integral_gaussian_Ioi (r^2)) (by positivity)).mul (2/√π)).cg (fun t => by ring_nf) ?_
  --> ⊢ 1 / r = 2 / √π * (√(π / r ^ 2) / 2)
  rw [sqrt_div pi_pos.le, sqrt_sq h.le]; /-> ⊢ 1 / r = 2 / √π * (√π / r / 2) -/ field_simp
lemma has_KK {s : ℝ} (h : 0 < s) (x) : HasM μp (fun t => 2/√π*gk (t^2) s x) (KK s x) := by
  have d (t : ℝ) (_ : t ∈ Set.Ici 0) : HasDerivAt (fun t => FF x (t/√(1+t^2*s))) (gk (t^2) s x) t := by
    have p : 0 < 1+t^2*s := by positivity
    refine ((dFF x _).comp t ((hasDerivAt_id' t).fun_div ((((hasDerivAt_pow 2 t).mul_const s).const_add 1).sqrt p.ne') (by positivity))).congr_deriv ?_
    --> ⊢ rexp (-x * (t / √(1 + t ^ 2 * s)) ^ 2) * ((1 * √(1 + t ^ 2 * s) - t * (↑2 * t ^ (2 - 1) * s / (2 * √(1 + t ^ 2 * s)))) / √(1 + t ^ 2 * s) ^ 2) = gk (t ^ 2) s x
    rw [gk, mul_comm]; congr 1
    --> ⊢ … / √(1 + t ^ 2 * s) ^ 2 = 1 / √(1 + t ^ 2 * s) ^ 3
    · have := sq_sqrt p.le; simp; field_simp; /-> this : √(1 + t ^ 2 * s) ^ 2 = 1 + t ^ 2 * s  ⊢ √(1 + t ^ 2 * s) ^ 2 - t ^ 2 * s = 1 -/ linarith
    --> ⊢ rexp (-x * (t / √(1 + t ^ 2 * s)) ^ 2) = rexp (-(t ^ 2 / (1 + t ^ 2 * s)) * x)
    · rw [div_pow, sq_sqrt p.le]; congr 1; /-> ⊢ -x * (t ^ 2 / (1 + t ^ 2 * s)) = -(t ^ 2 / (1 + t ^ 2 * s)) * x -/ ring
  have l : Filter.Tendsto (fun t => FF x (t/√(1+t^2*s))) .atTop (nhds (FF x (1/√s))) := by
    apply (dFF x _).continuousAt.tendsto.comp
    --> ⊢ Filter.Tendsto (fun t => t / √(1 + t ^ 2 * s)) Filter.atTop (nhds (1 / √s))
    have := (((tendsto_inv_atTop_zero (𝕜 := ℝ)).pow 2).add_const s).sqrt.inv₀ (by positivity)
    --> this : Filter.Tendsto (fun x => (√(x⁻¹ ^ 2 + s))⁻¹) Filter.atTop (nhds (√(0 ^ 2 + s))⁻¹)
    rw [show (0:ℝ)^2+s = s by simp, ← one_div] at this
    --> this : Filter.Tendsto (fun x => (√(x⁻¹ ^ 2 + s))⁻¹) Filter.atTop (nhds (1 / √s))
    refine this.congr' ((Filter.eventually_gt_atTop 0).mono fun t k => ?_)
    --> t : ℝ;  k : 0 < t  ⊢ (√(t⁻¹ ^ 2 + s))⁻¹ = (fun t => t / √(1 + t ^ 2 * s)) t
    dsimp only; /-> ⊢ (√(t⁻¹ ^ 2 + s))⁻¹ = t / √(1 + t ^ 2 * s) -/ rw [show t⁻¹^2+s = (1+t^2*s)/t^2 by field_simp, sqrt_div (by positivity), sqrt_sq k.le, inv_div]
  have p (t : ℝ) (_ : t ∈ Set.Ioi 0) : 0 ≤ gk (t^2) s x := by unfold gk; /-> ⊢ 0 ≤ 1 / √(1 + t ^ 2 * s) ^ 3 * rexp (-(t ^ 2 / (1 + t ^ 2 * s)) * x) -/ positivity
  exact HasM.mul ⟨integrableOn_Ioi_deriv_of_nonneg' d p l, by rw [integral_Ioi_of_hasDerivAt_of_nonneg' d p l]; simp [FF]⟩ _
lemma coul_of {α : Type} [MeasurableSpace α] {μ : Measure α} [SFinite μ] {ρ r : α → ℝ} {s x : ℝ} (h : 0 < s) (hr : ∀ᵐ z ∂μ, 0 < r z)
    (H : ∀ t, HasM μ (fun z => ρ z * exp (-t^2*r z^2)) (gk (t^2) s x)) (p : ∀ z, 0 ≤ ρ z) (m : Measurable ρ) (n : Measurable r) : HasM μ (fun z => ρ z * (1/r z)) (KK s x) :=
  (tonelli (has_KK h x) (.of_forall H) (fun _ z => mul_nonneg (p z) (exp_pos _).le) (by fun_prop)).snd.ae (hr.mono fun z k => (((has_inv k).mul (ρ z)).cg (fun t => by ring) rfl).e)
lemma has_c1 {s : ℝ} (h : 0 < s) (P C) : Has (fun x => nn s P x * (1/‖x-C‖)) (KK s (‖P-C‖^2)) :=
  coul_of h (aene C) (fun t => has_gk h (by positivity) P C) (nn0 _ _) (bi_nn h P).m (by fun_prop)
abbrev Cl (f g : Space → ℝ) (c : ℝ) := Has (fun z : Space × Space => f z.1 * g z.2 * (1/‖z.1-z.2‖)) c
lemma has_c2 {s t : ℝ} (h : 0 < s) (g : 0 < t) (P C) : Cl (nn s P) (nn t C) (KK (s+t) (‖P-C‖^2)) :=
  coul_of (add_pos h g) aene2 (fun t => has_gk2 h g (by positivity) P C) (fun _ => mul_nonneg (nn0 _ _ _) (nn0 _ _ _)) (by unfold nn gs; fun_prop) (by fun_prop)
lemma has_c3 {s t : ℝ} (h : 0 < s) (g : 0 < t) (P C) : Has (fun x => nn s P x * KK t (‖x-C‖^2)) (KK (s+t) (‖P-C‖^2)) :=
  (HasM.fst (has_c2 h g P C)).cg (fun x => (((has_c1 g C x).mul (nn s P x)).cg (fun y => by rw [norm_sub_rev]; ring) (by rw [norm_sub_rev])).e.symm) rfl
lemma Cl.sy {f g c} (h : Cl f g c) : Cl g f c := (HasM.comp h Measure.measurePreserving_swap).cg (fun z => by simp [norm_sub_rev z.1, mul_comm]) rfl
lemma Cl.sl {ι : Type} (s : Finset ι) {f : ι → Space → ℝ} {g} {c : ι → ℝ} (h : ∀ i ∈ s, Cl (f i) g (c i)) : Cl (fun x => ∑ i ∈ s, f i x) g (∑ i ∈ s, c i) :=
  (HasM.sum s h).cg (fun z => by simp only [sum_mul]) rfl
lemma Cl.sr {ι : Type} (s : Finset ι) {f : ι → Space → ℝ} {g} {c : ι → ℝ} (h : ∀ i ∈ s, Cl g (f i) (c i)) : Cl g (fun x => ∑ i ∈ s, f i x) (∑ i ∈ s, c i) :=
  (Cl.sl s fun i k => (h i k).sy).sy
lemma Cl.ml {f g c} (a : ℝ) (h : Cl f g c) : Cl (fun x => a*f x) g (a*c) := (h.mul a).cg (fun z => by ring) rfl
lemma Cl.mr {f g c} (a : ℝ) (h : Cl f g c) : Cl f (fun x => a*g x) (a*c) := (h.sy.ml a).sy
lemma KK0 (s x) : 0 ≤ KK s x := mul_nonneg (by positivity) (intervalIntegral.integral_nonneg (by positivity) fun _ _ => (exp_pos _).le)
lemma KK_anti (s) : Antitone (KK s) := fun x y h => mul_le_mul_of_nonneg_left (intervalIntegral.integral_mono (by positivity)
  (Continuous.intervalIntegrable (by fun_prop) _ _) (Continuous.intervalIntegrable (by fun_prop) _ _) fun t => exp_le_exp.2 (by nlinarith [sq_nonneg t])) (by positivity)
@[fun_prop] lemma KK_m (s) : Measurable (KK s) := (KK_anti s).measurable
lemma KK_z (s) : KK s 0 = 2/√π*(1/√s) := by simp [KK, FF]
lemma BI.kk {α : Type} [MeasureSpace α] {f r : α → ℝ} (h : BI f) (s) (m : Measurable r) : BI fun x => f x * KK s (r x^2) :=
  h.bmul (by fun_prop) ⟨KK s 0, fun x => by rw [abs_of_nonneg (KK0 _ _)]; /-> ⊢ KK s (r x ^ 2) ≤ KK s 0 -/ exact KK_anti s (sq_nonneg _)⟩

def ek (k : Fin 3) : Space := EuclideanSpace.single k 1
def dd (k : Fin 3) : SS →L[ℝ] SS := LineDeriv.lineDerivOpCLM ℝ SS (ek k)
lemma dd_app (k f x) : dd k f x = fderiv ℝ f x (ek k) := rfl
def Dk (k : Fin 3) (f g : Space → ℝ) := ∀ x, HasDerivAt (fun t : ℝ => f (x+t•ek k)) (g x) 0
lemma sdk (k) (f : SS) : Dk k f (dd k f) := fun x => (f.hasFDerivAt x).hasLineDerivAt (ek k)
lemma Dk.mul {k f g u v} (h : Dk k f g) (j : Dk k u v) : Dk k (fun x => f x*u x) (fun x => g x*u x+f x*v x) := fun x => by simpa using (h x).fun_mul (j x)
lemma dk_co (k) (c : Space) : Dk k (fun x => x k-c k) (fun _ => 1) := fun x => by
  simpa [ek] using (hasDerivAt_id' (0:ℝ)).const_add (x k)
lemma dk_sq (k) (c : Space) : Dk k (fun x => ‖x-c‖^2) (fun x => 2*(x k-c k)) := fun x => by
  simpa [ek, EuclideanSpace.inner_single_right] using ((((hasDerivAt_id' (0:ℝ)).smul_const (ek k)).const_add x).sub_const c).norm_sq
lemma Dk.zero {k f g} (h : Dk k f g) (i : Integrable f) (j : Integrable g) : Has g 0 := ⟨j, by
  --> ⊢ ∫ (x : Space), g x = 0
  have := integral_bilinear_hasLineDerivAt_right_eq_neg_left_of_integrable (μ := volume) (B := ContinuousLinearMap.mul ℝ ℝ) (f := fun _ : Space => (1:ℝ)) (f' := fun _ => 0) (g := f) (g' := g) (v := ek k)
    (by simp) (by simpa) (by simpa) (fun x _ => hasDerivAt_const _ _) (fun x _ => h x)
  --> this : ∫ (x : Space), ((ContinuousLinearMap.mul ℝ ℝ) 1) (g x) = -∫ (x : Space), ((ContinuousLinearMap.mul ℝ ℝ) 0) (f x)
  simpa using this⟩
lemma has_dd (k) (f : SS) : Has (dd k f) 0 := (sdk k f).zero f.integrable (dd k f).integrable
def fn {l : Space → ℝ} (h : BI l) : SS →ₗ[ℝ] ℝ where
  toFun f := ∫ x, l x*f x
  map_add' f g := by simp [mul_add, integral_add (h.mul (sbi f)).i (h.mul (sbi g)).i]
  map_smul' c f := by simp [mul_left_comm _ c, integral_const_mul]
lemma has_fn {l} (h : BI l) (f : SS) : Has (fun x => l x*f x) (fn h f) := (h.mul (sbi f)).i.has
lemma fn_c (f g : SS) : fn (sbi f) g = fn (sbi g) f := (has_fn _ _).eq (has_fn _ _) fun _ => mul_comm _ _
def ip : SS →ₗ[ℝ] SS →ₗ[ℝ] ℝ := LinearMap.mk₂ ℝ (fun f g => fn (sbi f) g) (fun a b c => by simp only [fn_c _ c, map_add]) (fun a b c => by simp only [fn_c _ c, map_smul]) (by simp) (by simp)
lemma has_ip (f g : SS) : Has (fun x => f x*g x) (ip f g) := has_fn (sbi f) g
lemma ip_c (f g) : ip f g = ip g f := fn_c f g
lemma ip0 (f) : 0 ≤ ip f f := HasM.zero.le (has_ip f f) fun _ => mul_self_nonneg _
def TT : SS →ₗ[ℝ] SS →ₗ[ℝ] ℝ := (1/2:ℝ) • ∑ k, ip.compl₁₂ (dd k).toLinearMap (dd k).toLinearMap
lemma TT_eq (f g) : TT f g = 1/2*∑ k, ip (dd k f) (dd k g) := by simp [TT]
lemma has_TT (f g : SS) : Has (fun x => 1/2*∑ k, dd k f x*dd k g x) (TT f g) := TT_eq f g ▸ (HasM.sum _ fun _ _ => has_ip _ _).mul _
lemma TT_c (f g) : TT f g = TT g f := by simp only [TT_eq, ip_c (dd _ f)]
lemma TT0 (f) : 0 ≤ TT f f := TT_eq f f ▸ mul_nonneg (by norm_num) (sum_nonneg fun _ _ => ip0 _)

lemma ex_gs {a : ℝ} (h : 0 < a) (c) : ∃ f : SS, ⇑f = gs a c := …  -- left out, as it's proved elsewhere
lemma dd_gs {f : SS} {a c} (h : ⇑f = gs a c) (k x) : dd k f x = -2*a*((x k-c k)*f x) := by
  have := sdk k f x; rw [h] at this ⊢
  --> this : HasDerivAt (fun t => gs a c (x + t • ek k)) (((dd k) f) x) 0
  --> ⊢ ((dd k) f) x = -2 * a * ((x.ofLp k - c.ofLp k) * gs a c x)
  rw [this.unique ((dk_sq k c x).const_mul (-a)).exp]; simp [gs]; /-> ⊢ rexp (-(a * ‖x - c‖ ^ 2)) * (a * (2 * (x.ofLp k - c.ofLp k))) = 2 * a * ((x.ofLp k - c.ofLp k) * rexp (-(a * ‖x - c‖ ^ 2))) -/ ring
lemma TT_gs {f g : SS} {a b A B} (ha : 0 < a) (hb : 0 < b) (hf : ⇑f = gs a A) (hg : ⇑g = gs b B) :
    TT f g = ip f g*(a*b*(1/(a+b)))*(3-2*(a*b*(1/(a+b)))*‖A-B‖^2) := by
  have d2 (f : SS) (a c) (h : ⇑f = gs a c) (k x) : dd k (dd k f) x = -2*a*(1*f x+(x k-c k)*dd k f x) := by
    refine (sdk k (dd k f) x).unique ?_
    --> ⊢ HasDerivAt (fun t => ((dd k) f) (x + t • ek k)) (-2 * a * (1 * f x + (x.ofLp k - c.ofLp k) * ((dd k) f) x)) 0
    simpa only [dd_gs h] using (((dk_co k c).mul (sdk k f)) x).const_mul (-2*a)
  have z (k) (f g : SS) := ((sdk k f).mul (sdk k g)).zero (has_ip _ _).i ((has_ip _ _).add (has_ip _ _)).i
  --> z : ∀ (k : Fin 3) (f g : SS), Has (fun x => ((dd k) f) x * g x + f x * ((dd k) g) x) 0
  have := (has_TT f g).eq (((has_ip f g).mul ((a*b*(1/(a+b)))*(3-2*(a*b*(1/(a+b)))*‖A-B‖^2))).add (HasM.sum univ fun k _ =>
    ((z k (dd k f) g).mul (b^2/(2*(a+b)^2))).add ((z k f (dd k g)).mul (a^2/(2*(a+b)^2))))) (fun x => by
      --> x : Space
      --> ⊢ 1 / 2 * ∑ k, ((dd k) f) x * ((dd k) g) x = a * b * (1 / (a + b)) * … * (f x * g x) + ∑ i, (b ^ 2 / (2 * (a + b) ^ 2) * (((dd i) ((dd i) f)) x * g x + ((dd i) f) x * ((dd i) g) x) + a ^ 2 / (2 * (a + b) ^ 2) * (((dd i) f) x * ((dd i) g) x + f x * ((dd i) ((dd i) g)) x))
      simp only [d2 _ _ _ hf, d2 _ _ _ hg, dd_gs hf, dd_gs hg, nsq, Fin.sum_univ_three, PiLp.sub_apply]; field_simp; ring)
  --> this : (TT f) g = a * b * (1 / (a + b)) * (3 - 2 * (a * b * (1 / (a + b))) * ‖A - B‖ ^ 2) * (ip f) g + ∑ i, (b ^ 2 / (2 * (a + b) ^ 2) * 0 + a ^ 2 / (2 * (a + b) ^ 2) * 0)
  rw [this]; simp; /-> ⊢ a * b * (a + b)⁻¹ * (3 - 2 * (a * b * (a + b)⁻¹) * ‖A - B‖ ^ 2) * (ip f) g = (ip f) g * (a * b * (a + b)⁻¹) * (3 - 2 * (a * b * (a + b)⁻¹) * ‖A - B‖ ^ 2) -/ ring

lemma hardy (f : SS) (c : Space) : ∫ x, f x*f x*(1/‖x-c‖^2) ≤ 8*TT f f := by
  have F := (sbi f).mul (sbi f)
  --> F : BI fun x => f x * f x
  have key (d : ℝ) (h : 0 < d) : ∫ x, f x*f x*(1/(‖x-c‖^2+d)) ≤ 8*TT f f := by
    let w (x : Space) := 1/(‖x-c‖^2+d)
    let u (k : Fin 3) (x : Space) := (x k-c k)*w x
    have w0 (x) : 0 < w x := by positivity
    have w1 (x) : w x*(‖x-c‖^2+d) = 1 := one_div_mul_cancel (by positivity)
    have wb (x) : |w x| ≤ 1/d := by rw [abs_of_pos (w0 x)]; /-> ⊢ w x ≤ 1 / d -/ exact one_div_le_one_div_of_le h (by simp)
    have us (x) : ∑ k, u k x^2 = w x-d*w x^2 := by
      have := w1 x; simp only [nsq, Fin.sum_univ_three, u, PiLp.sub_apply] at this ⊢; /-> this : w x * ((x.ofLp 0 - c.ofLp 0) ^ 2 + (x.ofLp 1 - c.ofLp 1) ^ 2 + (x.ofLp 2 - c.ofLp 2) ^ 2 + d) = 1  ⊢ ((x.ofLp 0 - c.ofLp 0) * w x) ^ 2 + ((x.ofLp 1 - c.ofLp 1) * w x) ^ 2 + ((x.ofLp 2 - c.ofLp 2) * w x) ^ 2 = w x - d * w x ^ 2 -/ linear_combination w x*this
    have ub (k) {g : Space → ℝ} (b : BI g) : BI fun x => g x*u k x := b.bmul (by simp only [u,w]; fun_prop) ⟨√(1/d), fun x => abs_le_sqrt (by
      --> k : Fin 3;  g : Space → ℝ;  b : BI g;  x : Space  ⊢ u k x ^ 2 ≤ 1 / d
      have := single_le_sum (fun k _ => sq_nonneg (u k x)) (mem_univ k)
      --> this : u k x ^ 2 ≤ ∑ x_1, u x_1 x ^ 2
      nlinarith [us x, (abs_le.1 (wb x)).2, sq_nonneg (w x)])⟩
    have W := (F.bmul (g := w) (by simp only [w]; fun_prop) ⟨_, wb⟩).i.has
    --> W : Has (fun x => f x * f x * w x) (∫ (x : Space), f x * f x * w x)
    have dw (k) : Dk k w (fun x => -2*u k x*w x) := fun x =>
      ((hasDerivAt_const _ (1:ℝ)).fun_div ((dk_sq k c x).add_const d) (by positivity)).congr_deriv (by simp [u,w]; /-> k : Fin 3;  x : Space  ⊢ -(2 * (x.ofLp k - c.ofLp k)) / (‖x - c‖ ^ 2 + d) ^ 2 = -(2 * ((x.ofLp k - c.ofLp k) * (‖x - c‖ ^ 2 + d)⁻¹) * (‖x - c‖ ^ 2 + d)⁻¹) -/ field_simp)
    have z (k) := (((sdk k f).mul (sdk k f)).mul ((dk_co k c).mul (dw k))).zero (ub k F).i
      (((((ub k ((sbi f).mul (sbi (dd k f)))).i.has.sub (ub k (ub k F)).i.has).mul 2).add W).cg (fun x => by simp only [u]; ring) rfl).i
    --> z : ∀ (k : Fin 3), Has (fun x => (((dd k) f) x * f x + f x * ((dd k) f) x) * ((x.ofLp k - c.ofLp k) * w x) + f x * f x * (1 * w x + (x.ofLp k - c.ofLp k) * (-2 * u k x * w x))) 0
    have := W.le (((has_TT f f).mul 8).add ((HasM.sum univ fun k _ => z k).mul 2)) fun x => by
      --> x : Space
      --> ⊢ f x * f x * w x ≤ 8 * (1 / 2 * ∑ k, ((dd k) f) x * ((dd k) f) x) + 2 * ∑ i, ((((dd i) f) x * f x + f x * ((dd i) f) x) * ((x.ofLp i - c.ofLp i) * w x) + f x * f x * (1 * w x + (x.ofLp i - c.ofLp i) * (-2 * u i x * w x)))
      have a : 0 ≤ ∑ k, (2*dd k f x+u k x*f x)^2+5*d*(w x*f x)^2 := by positivity
      have b := us x
      --> b : ∑ k, u k x ^ 2 = w x - d * w x ^ 2
      simp only [Fin.sum_univ_three, u] at a b ⊢
      --> a : 0 ≤ (2 * ((dd 0) f) x + (x.ofLp 0 - c.ofLp 0) * w x * f x) ^ 2 + (2 * ((dd 1) f) x + (x.ofLp 1 - c.ofLp 1) * w x * f x) ^ 2 + (2 * ((dd 2) f) x + (x.ofLp 2 - c.ofLp 2) * w x * f x) ^ 2 + 5 * d * (w x * f x) ^ 2
      --> b : ((x.ofLp 0 - c.ofLp 0) * w x) ^ 2 + ((x.ofLp 1 - c.ofLp 1) * w x) ^ 2 + ((x.ofLp 2 - c.ofLp 2) * w x) ^ 2 = w x - d * w x ^ 2
      --> ⊢ (long)
      linear_combination a+5*f x^2*b
    --> this : ∫ (x : Space), f x * f x * w x ≤ 8 * (TT f) f + 2 * ∑ i, 0
    simpa [w] using this
  refine le_of_tendsto' (tendsto_integral_of_dominated_convergence _ (fun n => ?_) (F.sg c 2 (by simp)) (fun n => (aene c).mono fun x h => ?_) ((aene c).mono fun x h => ?_)) fun n : ℕ => key (1/(n+1)) (by positivity)
  --> n : ℕ  ⊢ AEStronglyMeasurable (fun a => f a * f a * (1 / (‖a - c‖ ^ 2 + 1 / (↑n + 1)))) volume
  · exact (F.m.mul (by fun_prop)).aestronglyMeasurable
  --> n : ℕ;  x : Space;  h : 0 < ‖x - c‖
  --> ⊢ ‖f x * f x * (1 / (‖x - c‖ ^ 2 + 1 / (↑n + 1)))‖ ≤ f x * f x * (1 / ‖x - c‖ ^ 2)
  · rw [← sq, norm_of_nonneg (by positivity)]; gcongr; simp; /-> ⊢ 0 ≤ ↑n + 1 -/ positivity
  --> x : Space;  h : 0 < ‖x - c‖
  --> ⊢ Filter.Tendsto (fun n => f x * f x * (1 / (‖x - c‖ ^ 2 + 1 / (↑n + 1)))) Filter.atTop (nhds (f x * f x * (1 / ‖x - c‖ ^ 2)))
  · exact (tendsto_const_nhds.div (by simpa using (tendsto_one_div_add_atTop_nhds_zero_nat (𝕜 := ℝ)).const_add (‖x-c‖^2)) (by positivity)).const_mul _

section fourier
open FourierTransform
lemma has_cos {u : ℝ} (h : 0 < u) (v : Space) : ∫ p, nn (u^2/π^2) 0 p * cos (2*π*inner ℝ v p) = exp (-u^2*‖v‖^2) := by
  have b : 0 < ((π^2/u^2:ℝ):ℂ).re := by rw [Complex.ofReal_re]; /-> ⊢ 0 < π ^ 2 / u ^ 2 -/ positivity
  have a := GaussianFourier.integral_cexp_neg_mul_sq_norm_add b ((2*π:ℝ)*Complex.I) v
  --> a : ∫ (v_1 : Space), Complex.exp (-↑(π ^ 2 / u ^ 2) * ↑‖v_1‖ ^ 2 + ↑(2 * π) * Complex.I * ↑(inner ℝ v v_1)) = (↑π / ↑(π ^ 2 / u ^ 2)) ^ (↑(Module.finrank ℝ Space) / 2) * Complex.exp ((↑(2 * π) * Complex.I) ^ 2 * ↑‖v‖ ^ 2 / (4 * ↑(π ^ 2 / u ^ 2)))
  have i := integral_re (GaussianFourier.integrable_cexp_neg_mul_sq_norm_add b ((2*π:ℝ)*Complex.I) v)
  --> i : ∫ (x : Space), RCLike.re (Complex.exp (-↑(π ^ 2 / u ^ 2) * ↑‖x‖ ^ 2 + ↑(2 * π) * Complex.I * ↑(inner ℝ v x))) = RCLike.re (∫ (x : Space), Complex.exp (-↑(π ^ 2 / u ^ 2) * ↑‖x‖ ^ 2 + ↑(2 * π) * Complex.I * ↑(inner ℝ v x)))
  have u0 : (u:ℂ) ≠ 0 := mod_cast h.ne'
  rw [a.trans (show _ = ((ms (u^2/π^2)*exp (-u^2*‖v‖^2):ℝ):ℂ) by
    rw [ms, ← r32 (by positivity), Complex.ofReal_mul (_^_), Complex.ofReal_cpow (by positivity)]; push_cast; congr 2
    --> ⊢ ↑π / (↑π ^ 2 / ↑u ^ 2) = ↑π * (↑u ^ 2 / ↑π ^ 2)
    · field_simp
    --> ⊢ ↑(Module.finrank ℝ Space) / 2 = 3 / 2
    · simp
    --> ⊢ (2 * ↑π * Complex.I) ^ 2 * ↑‖v‖ ^ 2 / (4 * (↑π ^ 2 / ↑u ^ 2)) = -↑u ^ 2 * ↑‖v‖ ^ 2
    · field_simp; simp; ring)] at i
  --> i : … = RCLike.re ↑(ms (u ^ 2 / π ^ 2) * rexp (-u ^ 2 * ‖v‖ ^ 2))
  simp only [RCLike.re_to_complex, Complex.ofReal_re] at i
  --> i : ∫ (x : Space), ….re = ms (u ^ 2 / π ^ 2) * rexp (-u ^ 2 * ‖v‖ ^ 2)
  simp only [nn, div_mul_eq_mul_div, integral_div]
  --> ⊢ (∫ (a : Space), gs (1 / (u ^ 2 / π ^ 2)) 0 a * cos (2 * π * inner ℝ v a)) / ms (u ^ 2 / π ^ 2) = rexp (-u ^ 2 * ‖v‖ ^ 2)
  rw [div_eq_iff (ms_pos (by positivity)).ne', mul_comm (exp _), ← i]; congr 1; ext p
  --> p : Space
  --> ⊢ gs (1 / (u ^ 2 / π ^ 2)) 0 p * cos (2 * π * inner ℝ v p) = (Complex.exp (-↑(π ^ 2 / u ^ 2) * ↑‖p‖ ^ 2 + ↑(2 * π) * Complex.I * ↑(inner ℝ v p))).re
  rw [gs, one_div_div]; generalize π^2/u^2 = t
  --> t : ℝ  ⊢ rexp (-t * ‖p - 0‖ ^ 2) * cos (2 * π * inner ℝ v p) = (Complex.exp (-↑t * ↑‖p‖ ^ 2 + …)).re
  simp [Complex.exp_re, sq]
lemma has_uu {p : Space} (h : 0 < ‖p‖) : ∫ u, 2/√π*nn (u^2/π^2) 0 p ∂μp = 1/(π*‖p‖^2) := by
  have a := integral_comp_rpow_Ioi (fun t => π*exp (-(π^2*‖p‖^2)*t)) (p := -2) (by norm_num)
  --> a : ∫ (x : ℝ) in Set.Ioi 0, (|(-2)| * x ^ (-2 - 1)) • (π * rexp (-(π ^ 2 * ‖p‖ ^ 2) * x ^ (-2))) = ∫ (y : ℝ) in Set.Ioi 0, π * rexp (-(π ^ 2 * ‖p‖ ^ 2) * y)
  rw [integral_const_mul, integral_exp_mul_Ioi (neg_neg_of_pos (by positivity))] at a
  --> a : … = π * (-rexp (-(π ^ 2 * ‖p‖ ^ 2) * 0) / -(π ^ 2 * ‖p‖ ^ 2))
  refine (Eq.trans (setIntegral_congr_fun measurableSet_Ioi fun u (k : 0 < u) => ?_) a).trans (by simp; /-> ⊢ π * ((‖p‖ ^ 2)⁻¹ * (π ^ 2)⁻¹) = (‖p‖ ^ 2)⁻¹ * π⁻¹ -/ field_simp)
  --> u : ℝ;  k : 0 < u
  --> ⊢ 2 / √π * nn (u ^ 2 / π ^ 2) 0 p = (|(-2)| * u ^ (-2 - 1)) • (π * rexp (-(π ^ 2 * ‖p‖ ^ 2) * u ^ (-2)))
  rw [nn, gs, ms, sqrt_mul pi_pos.le, ← div_pow, sqrt_sq (by positivity)]
  --> ⊢ 2 / √π * (rexp (-(1 / (u / π) ^ 2) * ‖p - 0‖ ^ 2) / (√π * (u / π)) ^ 3) = …
  have : √π^4 = π^2 := by rw [pow_mul _ 2 2, sq_sqrt pi_pos.le]
  norm_num; field_simp; /-> ⊢ π ^ 2 = √π ^ 4 -/ rw [this]
lemma has_hat {l : Space → ℝ} (h : BI l) {d} (H : Cl l l d) : Has (fun p : Space => ‖𝓕 (fun x => (l x:ℂ)) p‖^2*(1/(π*‖p‖^2))) d := by
  have m := h.m
  --> m : Measurable l
  set L : Space → ℂ := 𝓕 (fun x => (l x:ℂ)) with hL
  --> ⊢ Has (fun p => ‖L p‖ ^ 2 * (1 / (π * ‖p‖ ^ 2))) d
  have Lc : Continuous L := VectorFourier.fourierIntegral_continuous continuous_fourierChar continuous_inner h.i.ofReal
  have e (p : Space) : ∫ z : Space × Space, l z.1*l z.2*cos (2*π*inner ℝ (z.1-z.2) p) = ‖L p‖^2 := by
    have i : Integrable fun x : Space => Complex.exp ((-2*π*inner ℝ x p:ℝ)*Complex.I) • (l x:ℂ) :=
      h.i.ofReal.bdd_mul (Measurable.aestronglyMeasurable (by fun_prop)) (.of_forall fun x => (Complex.norm_exp_ofReal_mul_I _).le)
    have a : Has _ _ := ⟨i.re, integral_re i⟩
    --> a : Has (fun x => RCLike.re (Complex.exp (↑(-2 * π * inner ℝ x p) * Complex.I) • ↑(l x))) (RCLike.re (∫ (x : Space), Complex.exp (↑(-2 * π * inner ℝ x p) * Complex.I) • ↑(l x)))
    have b : Has _ _ := ⟨i.im, integral_im i⟩
    --> b : Has (fun x => RCLike.im (Complex.exp (↑(-2 * π * inner ℝ x p) * Complex.I) • ↑(l x))) (RCLike.im (∫ (x : Space), Complex.exp (↑(-2 * π * inner ℝ x p) * Complex.I) • ↑(l x)))
    rw [← fourier_eq', ← hL] at a b
    --> a : Has (fun x => RCLike.re (Complex.exp (↑(-2 * π * inner ℝ x p) * Complex.I) • ↑(l x))) (RCLike.re (L p))
    --> b : Has (fun x => RCLike.im (Complex.exp (↑(-2 * π * inner ℝ x p) * Complex.I) • ↑(l x))) (RCLike.im (L p))
    refine (((a.prod a).add (b.prod b)).cg (fun z => ?_) (by simp [Complex.sq_norm, Complex.normSq_apply])).e
    --> z : Space × Space
    --> ⊢ … = RCLike.re (Complex.exp (↑(-2 * π * inner ℝ z.1 p) * Complex.I) • ↑(l z.1)) * RCLike.re (Complex.exp (↑(-2 * π * inner ℝ z.2 p) * Complex.I) • ↑(l z.2)) + RCLike.im (Complex.exp (↑(-2 * π * inner ℝ z.1 p) * Complex.I) • ↑(l z.1)) * RCLike.im (Complex.exp (↑(-2 * π * inner ℝ z.2 p) * Complex.I) • ↑(l z.2))
    simp [Complex.exp_re, Complex.exp_im, inner_sub_left, mul_sub, cos_sub]; /-> ⊢ l z.1 * l z.2 * (cos (2 * π * inner ℝ z.1 p) * cos (2 * π * inner ℝ z.2 p) + sin (2 * π * inner ℝ z.1 p) * sin (2 * π * inner ℝ z.2 p)) = cos (2 * π * inner ℝ z.1 p) * l z.1 * (cos (2 * π * inner ℝ z.2 p) * l z.2) + sin (2 * π * inner ℝ z.1 p) * l z.1 * (sin (2 * π * inner ℝ z.2 p) * l z.2) -/ ring
  have A := (tonelli H (aene2.mono fun z k => has_inv k) (fun _ _ => by positivity) (by fun_prop)).snd
  --> A : HasM μp (fun y => ∫ (x : Space × Space), l (x, y).1.1 * l (x, y).1.2 * (2 / √π * rexp (-(x, y).2 ^ 2 * ‖(x, y).1.1 - (x, y).1.2‖ ^ 2))) d
  simp only [mul_left_comm _ (2/√π), integral_const_mul] at A
  --> A : HasM μp (fun y => 2 / √π * ∫ (a : Space × Space), l a.1 * l a.2 * rexp (-y ^ 2 * ‖a.1 - a.2‖ ^ 2)) d
  refine (tonelli (ν := volume) (k := fun u p => nn (u^2/π^2) 0 p*‖L p‖^2) A ((ae_restrict_mem measurableSet_Ioi).mono fun u (k : 0 < u) => ?_) (fun _ _ => mul_nonneg (nn0 _ _ _) (sq_nonneg _)) (by unfold nn gs ms; fun_prop)).snd.ae ((aene 0).mono fun p k => ?_)
  --> u : ℝ;  k : 0 < u
  --> ⊢ Has (fun p => nn (u ^ 2 / π ^ 2) 0 p * ‖L p‖ ^ 2) (∫ (a : Space × Space), l a.1 * l a.2 * rexp (-u ^ 2 * ‖a.1 - a.2‖ ^ 2))
  · have B := (((h.prod h).prod (bi_nn (s := u^2/π^2) (by positivity) 0)).bmul (g := fun z => cos (2*π*inner ℝ (z.1.1-z.1.2) z.2)) (by fun_prop) ⟨1, fun _ => abs_cos_le_one _⟩).i.has
    --> B : Has (fun x => l x.1.1 * l x.1.2 * nn (u ^ 2 / π ^ 2) 0 x.2 * cos (2 * π * inner ℝ (x.1.1 - x.1.2) x.2)) (∫ (x : (Space × Space) × Space), l x.1.1 * l x.1.2 * nn (u ^ 2 / π ^ 2) 0 x.2 * cos (2 * π * inner ℝ (x.1.1 - x.1.2) x.2))
    refine (HasM.snd B).cg (fun p => ?_) ((HasM.fst B).cg (fun z => ?_) rfl).e
    --> p : Space
    --> ⊢ nn (u ^ 2 / π ^ 2) 0 p * ‖L p‖ ^ 2 = ∫ (x : Space × Space), l (x, p).1.1 * l (x, p).1.2 * nn (u ^ 2 / π ^ 2) 0 (x, p).2 * cos (2 * π * inner ℝ ((x, p).1.1 - (x, p).1.2) (x, p).2)
    · rw [← e, ← integral_const_mul]; congr 1; ext z; /-> z : Space × Space  ⊢ nn (u ^ 2 / π ^ 2) 0 p * (l z.1 * l z.2 * cos (2 * π * inner ℝ (z.1 - z.2) p)) = l (z, p).1.1 * l (z, p).1.2 * nn (u ^ 2 / π ^ 2) 0 (z, p).2 * cos (2 * π * inner ℝ ((z, p).1.1 - (z, p).1.2) (z, p).2) -/ ring
    --> z : Space × Space
    --> ⊢ l z.1 * l z.2 * rexp (-u ^ 2 * ‖z.1 - z.2‖ ^ 2) = ∫ (y : Space), l (z, y).1.1 * l (z, y).1.2 * nn (u ^ 2 / π ^ 2) 0 (z, y).2 * cos (2 * π * inner ℝ ((z, y).1.1 - (z, y).1.2) (z, y).2)
    · rw [← has_cos k, ← integral_const_mul]; congr 1; ext z; /-> z : Space  ⊢ l z✝.1 * l z✝.2 * (nn (u ^ 2 / π ^ 2) 0 z * cos (2 * π * inner ℝ (z✝.1 - z✝.2) z)) = l (z✝, z).1.1 * l (z✝, z).1.2 * nn (u ^ 2 / π ^ 2) 0 (z✝, z).2 * cos (2 * π * inner ℝ ((z✝, z).1.1 - (z✝, z).1.2) (z✝, z).2) -/ ring
  --> p : Space;  k : 0 < ‖p - 0‖
  --> ⊢ ∫ (x : ℝ), 2 / √π * (nn ((x, p).1 ^ 2 / π ^ 2) 0 (x, p).2 * ‖L (x, p).2‖ ^ 2) ∂μp = ‖L p‖ ^ 2 * (1 / (π * ‖p‖ ^ 2))
  · rw [← has_uu (by simpa using k), ← integral_const_mul]; congr 1; ext z; /-> z : ℝ  ⊢ 2 / √π * (nn ((z, p).1 ^ 2 / π ^ 2) 0 (z, p).2 * ‖L (z, p).2‖ ^ 2) = ‖L p‖ ^ 2 * (2 / √π * nn (z ^ 2 / π ^ 2) 0 p) -/ ring
lemma green {l : Space → ℝ} (h : BI l) {d} (H : Cl l l d) (f : SS) : 2*fn h f ≤ TT f f + d/(2*π) := by
  let F : SchwartzMap Space ℂ := f.postcompCLM Complex.ofRealCLM
  have A := has_hat h H
  --> A : Has (fun p => ‖𝓕 (fun x => ↑(l x)) p‖ ^ 2 * (1 / (π * ‖p‖ ^ 2))) d
  set L : Space → ℂ := 𝓕 (fun x => (l x:ℂ)) with hL
  have Lc : Continuous L := VectorFourier.fourierIntegral_continuous continuous_fourierChar continuous_inner h.i.ofReal
  have B (k) : Has (fun p : Space => (2*π*p k)^2*‖𝓕 F p‖^2) (ip (dd k f) (dd k f)) := by
    let G := LineDeriv.lineDerivOp (ek k) F
    have g (x) : G x = (dd k f x:ℝ) := ((F.hasFDerivAt x).hasLineDerivAt (ek k)).unique (sdk k f x).ofReal_comp
    refine HasM.cg ⟨((𝓕 G).memLp 2).integrable_norm_pow (p := 2) (by simp), G.integral_norm_sq_fourier⟩ (fun p => ?_) ((has_ip _ _).cg (fun x => by simp [g, sq]) rfl).e.symm
    --> p : Space  ⊢ (2 * π * p.ofLp k) ^ 2 * ‖(𝓕 F) p‖ ^ 2 = ‖(𝓕 G) p‖ ^ 2
    have t : HasTemperateGrowth fun x : Space => inner ℝ x (ek k) := by fun_prop
    simp only [G, SchwartzMap.fourier_lineDerivOp_eq]
    --> ⊢ … = ‖((2 * ↑π * Complex.I) • (SchwartzMap.smulLeftCLM ℂ fun x => inner ℝ x (ek k)) (𝓕 F)) p‖ ^ 2
    simp [SchwartzMap.smulLeftCLM_apply_apply t, mul_pow]
    --> ⊢ 2 ^ 2 * π ^ 2 * p.ofLp k ^ 2 * ‖(𝓕 F) p‖ ^ 2 = 2 ^ 2 * π ^ 2 * (inner ℝ p (ek k) ^ 2 * ‖(𝓕 F) p‖ ^ 2)
    simp [ek, EuclideanSpace.inner_single_right]; /-> ⊢ 2 ^ 2 * π ^ 2 * p.ofLp k ^ 2 * ‖(𝓕 F) p‖ ^ 2 = 2 ^ 2 * π ^ 2 * (p.ofLp k ^ 2 * ‖(𝓕 F) p‖ ^ 2) -/ ring
  let G : SchwartzMap Space ℂ := 𝓕⁻ F
  have i : Integrable fun p => L p*G p := G.integrable.bdd_mul Lc.aestronglyMeasurable (.of_forall fun p => VectorFourier.norm_fourierIntegral_le_integral_norm _ _ _ _ _)
  have e : ∫ p, L p*G p = ∫ x, (l x:ℂ)*(𝓕 G) x := by
    have := VectorFourier.integral_fourierIntegral_smul_eq_flip (L := innerₗ Space) (μ := volume) (ν := volume) continuous_fourierChar continuous_inner (h.i.ofReal (𝕜 := ℂ)) G.integrable
    --> this : ∫ (ξ : Space), VectorFourier.fourierIntegral 𝐞 volume (innerₗ Space) (fun x => ↑(l x)) ξ • G ξ = ∫ (x : Space), ↑(l x) • VectorFourier.fourierIntegral 𝐞 volume (innerₗ Space).flip (⇑G) x
    rw [flip_innerₗ] at this; /-> this : … = ∫ (x : Space), ↑(l x) • VectorFourier.fourierIntegral 𝐞 volume (innerₗ Space) (⇑G) x -/ exact this
  have C : Has (fun p => (L p*G p).re) (fn h f) := ⟨i.re, (integral_re i).trans (by
    --> ⊢ RCLike.re (∫ (x : Space), L x * G x) = (fn h) f
    rw [e]; simp only [G, fourier_fourierInv_eq]
    --> ⊢ RCLike.re (∫ (x : Space), ↑(l x) * F x) = (fn h) f
    change (∫ x, (l x:ℂ)*(f x:ℝ)).re = _
    --> ⊢ (∫ (x : Space), ↑(l x) * ↑(f x)).re = (fn h) f
    simp only [← Complex.ofReal_mul, integral_complex_ofReal]; /-> ⊢ (↑(∫ (x : Space), l x * f x)).re = (fn h) f -/ rfl)⟩
  have := (C.mul 2).lae ((((HasM.sum univ fun k _ => B k).comp (Measure.measurePreserving_neg volume)).mul (1/2)).add (A.mul (1/(2*π)))) ((aene 0).mono fun p k => by
    --> p : Space;  k : 0 < ‖p - 0‖
    --> ⊢ 2 * (L p * G p).re ≤ 1 / 2 * ∑ i, (2 * π * (-p).ofLp i) ^ 2 * ‖(𝓕 F) (-p)‖ ^ 2 + 1 / (2 * π) * (‖L p‖ ^ 2 * (1 / (π * ‖p‖ ^ 2)))
    rw [sub_zero] at k
    --> k : 0 < ‖p‖
    have g : 𝓕 F (-p) = G p := by simp only [G, SchwartzMap.fourierInv_coe, SchwartzMap.fourier_coe, fourierInv_eq_fourier_neg]
    simp only [g, mul_pow, ← sum_mul, ← mul_sum, ← nsq, norm_neg]
    --> ⊢ 2 * (L p * G p).re ≤ 1 / 2 * (2 ^ 2 * π ^ 2 * ‖p‖ ^ 2 * ‖G p‖ ^ 2) + …
    grw [Complex.re_le_norm, norm_mul]
    --> ⊢ 2 * (‖L p‖ * ‖G p‖) ≤ …
    field_simp; /-> ⊢ 2 ^ 2 * ‖L p‖ * ‖G p‖ * π ^ 2 * ‖p‖ ^ 2 ≤ 2 ^ 2 * ‖G p‖ ^ 2 * π ^ 4 * ‖p‖ ^ 4 + ‖L p‖ ^ 2 -/ nlinarith [sq_nonneg (2*π^2*‖p‖^2*‖G p‖-‖L p‖)])
  --> this : 2 * (fn h) f ≤ 1 / 2 * ∑ i, (ip ((dd i) f)) ((dd i) f) + 1 / (2 * π) * d
  rw [TT_eq]; /-> ⊢ 2 * (fn h) f ≤ 1 / 2 * ∑ k, (ip ((dd k) f)) ((dd k) f) + d / (2 * π) -/ linear_combination this
end fourier
lemma Cl.pos {l d} (H : Cl l l d) (h : BI l) : 0 ≤ d := HasM.zero.le (has_hat h H) fun _ => by positivity

lemma ici {a b : ℝ} (h : a ≤ b) (f : ℝ → ℝ) : ∫ x in Set.Icc a b, f x = ∫ x in a..b, f x := by
  rw [integral_Icc_eq_integral_Ioc, intervalIntegral.integral_of_le h]
lemma ftc {a b : ℝ} (h : a ≤ b) {F f : ℝ → ℝ} (d : ∀ x ∈ Set.Icc a b, HasDerivAt F (f x) x) (c : ContinuousOn f (Set.Icc a b)) :
    HasM (volume.restrict (Set.Icc a b)) f (F b-F a) := ⟨c.integrableOn_Icc, by
  --> ⊢ ∫ (x : ℝ) in Set.Icc a b, f x = F b - F a
  rw [ici h]; rw [← Set.uIcc_of_le h] at d c; /-> d : ∀ x ∈ Set.uIcc a b, HasDerivAt F (f x) x;  c : ContinuousOn f (Set.uIcc a b)  ⊢ ∫ (x : ℝ) in a..b, f x = F b - F a -/ exact intervalIntegral.integral_eq_sub_of_hasDerivAt d c.intervalIntegrable⟩
section
variable {E : Type} [NormedAddCommGroup E] [MeasureSpace E] [BorelSpace E] [IsFiniteMeasureOnCompacts (volume : Measure E)] {K : Set E}
lemma hK (h : IsCompact K) (f : E → ℝ) (c : Continuous f := by fun_prop) : HasM (volume.restrict K) f (∫ x in K, f x) := Integrable.has (c.continuousOn.integrableOn_compact h)
lemma hvar (h : IsCompact K) {f : E → ℝ} (c : Continuous f) {V} (v : volume.real K = V) (p : 0 < V) :
    HasM (volume.restrict K) (fun x => (f x-(∫ x in K, f x)/V)^2) ((∫ x in K, f x^2)-(∫ x in K, f x)^2/V) :=
  (((hK h fun x => f x^2).sub ((hK h f).mul (2*((∫ x in K, f x)/V)))).add (hK h fun _ => ((∫ x in K, f x)/V)^2)).cg (fun x => by ring) (by simp [v]; field_simp; /-> ⊢ (∫ (x : E) in K, f x ^ 2) * V - (∫ (x : E) in K, f x) ^ 2 = (∫ (x : E) in K, f x ^ 2) * V - (∫ (x : E) in K, f x) ^ 2 * 2 + (∫ (x : E) in K, f x) ^ 2 -/ ring)
lemma poin1 {a b c : ℝ} (h : a < b) (c0 : 0 < c) (hc : c*(b-a)^2 < π^2) {f g : ℝ → ℝ} (d : ∀ x, HasDerivAt f (g x) x) (cg : Continuous g) :
    ∫ x in Set.Icc a b, f x^2 ≤ (∫ x in Set.Icc a b, f x)^2/(b-a) + 1/c*∫ x in Set.Icc a b, g x^2 := by
  obtain ⟨k,k0,rfl⟩ : ∃ k, 0 < k ∧ k^2 = c := ⟨√c, by positivity, sq_sqrt c0.le⟩
  --> ⊢ ∫ (x : ℝ) in Set.Icc a b, f x ^ 2 ≤ … + 1 / k ^ 2 * ∫ (x : ℝ) in Set.Icc a b, g x ^ 2
  have kp : k*(b-a) < π := lt_of_pow_lt_pow_left₀ 2 pi_pos.le (by linarith)
  have cf : Continuous f := continuous_iff_continuousAt.2 fun x => (d x).continuousAt
  have V := hvar isCompact_Icc cf (volume_real_Icc_of_le h.le) (sub_pos.2 h)
  --> V : HasM (volume.restrict (Set.Icc a b)) (fun x => (f x - (∫ (x : ℝ) in Set.Icc a b, f x) / (b - a)) ^ 2) ((∫ (x : ℝ) in Set.Icc a b, f x ^ 2) - (∫ (x : ℝ) in Set.Icc a b, f x) ^ 2 / (b - a))
  set m := (∫ x in Set.Icc a b, f x)/(b-a) with hm
  let F x := (∫ t in a..x, f t)-m*(x-a)
  have dF (x) : HasDerivAt F (f x-m) x := ((cf.integral_hasStrictDerivAt a x).hasDerivAt.fun_sub (((hasDerivAt_id' x).sub_const a).const_mul m)).congr_deriv (by simp)
  have Fa : F a = 0 := by simp [F]
  have Fb : F b = 0 := by simp [F, hm, ici h.le, (sub_pos.2 h).ne']
  let u x := k*tan (k*(x-(a+b)/2))
  have du (x) (e : x ∈ Set.Icc a b) : HasDerivAt u (k^2+u x^2) x := by
    have p : cos (k*(x-(a+b)/2)) ≠ 0 := (cos_pos_of_mem_Ioo ⟨by nlinarith [e.1], by nlinarith [e.2]⟩).ne'
    refine (((hasDerivAt_tan p).comp x (((hasDerivAt_id' x).sub_const _).const_mul k)).const_mul k).congr_deriv ?_
    --> ⊢ k * (1 / cos (k * (x - (a + b) / 2)) ^ 2 * (k * 1)) = k ^ 2 + u x ^ 2
    rw [← inv_one_add_tan_sq p]; simp [u]; /-> ⊢ k * ((1 + tan (k * (x - (a + b) / 2)) ^ 2) * k) = k ^ 2 + (k * tan (k * (x - (a + b) / 2))) ^ 2 -/ ring
  have cF : Continuous F := continuous_iff_continuousAt.2 fun x => (dF x).continuousAt
  have cu : ContinuousOn u (Set.Icc a b) := fun x e => (du x e).continuousAt.continuousWithinAt
  clear_value F u m
  have Z := ftc h.le (fun x e => (((dF x).fun_mul ((d x).sub_const m)).const_mul 2).fun_add ((du x e).fun_mul ((dF x).fun_mul (dF x)))) (by fun_prop)
  --> Z : HasM (volume.restrict (Set.Icc a b)) (fun x => 2 * ((f x - m) * (f x - m) + F x * g x) + ((k ^ 2 + u x ^ 2) * (F x * F x) + u x * ((f x - m) * F x + F x * (f x - m)))) (2 * (F b * (f b - m)) + u b * (F b * F b) - (2 * (F a * (f a - m)) + u a * (F a * F a)))
  have := V.le (((hK isCompact_Icc fun x => g x^2).mul (1/k^2)).add Z) fun x => by
    --> x : ℝ
    --> ⊢ (f x - m) ^ 2 ≤ 1 / k ^ 2 * g x ^ 2 + (2 * ((f x - m) * (f x - m) + F x * g x) + ((k ^ 2 + u x ^ 2) * (F x * F x) + u x * ((f x - m) * F x + F x * (f x - m))))
    have : (g x/k+k*F x)^2 = 1/k^2*g x^2+2*g x*F x+k^2*F x^2 := by field_simp; /-> ⊢ (g x + k ^ 2 * F x) ^ 2 = g x * (g x + k ^ 2 * F x * 2) + k ^ 4 * F x ^ 2 -/ ring
    linarith [sq_nonneg (g x/k+k*F x), sq_nonneg (f x-m+u x*F x)]
  --> this : (∫ (x : ℝ) in Set.Icc a b, f x ^ 2) - (∫ (x : ℝ) in Set.Icc a b, f x) ^ 2 / (b - a) ≤ (1 / k ^ 2 * ∫ (x : ℝ) in Set.Icc a b, g x ^ 2) + (2 * (F b * (f b - m)) + u b * (F b * F b) - (2 * (F a * (f a - m)) + u a * (F a * F a)))
  rw [Fa, Fb] at this; /-> this : … ≤ … + (2 * (0 * (f b - m)) + u b * (0 * 0) - (2 * (0 * (f a - m)) + u a * (0 * 0))) -/ linarith
lemma poinS [ProperSpace E] [SFinite (volume : Measure E)] (k : IsCompact K) {V} (v : volume.real K = V) (p : 0 < V) {a b c : ℝ} (h : a < b) (c0 : 0 < c) (hc : c*(b-a)^2 < π^2)
    (f g D : ℝ × E → ℝ) (d : ∀ x y, HasDerivAt (fun x => f (x,y)) (g (x,y)) x)
    (H : ∀ x, ∫ y in K, f (x,y)^2 ≤ (∫ y in K, f (x,y))^2/V + 1/c*∫ y in K, D (x,y))
    (cf : Continuous f := by fun_prop) (cg : Continuous g := by fun_prop) (cD : Continuous D := by fun_prop) :
    ∫ z in Set.Icc a b ×ˢ K, f z^2 ≤ (∫ z in Set.Icc a b ×ˢ K, f z)^2/((b-a)*V) + 1/c*∫ z in Set.Icc a b ×ˢ K, (g z^2+D z) := by
  have I : IsCompact (Set.Icc a b) := isCompact_Icc
  have fu (f : ℝ × E → ℝ) (c : Continuous f) : HasM (volume.restrict (Set.Icc a b)) (fun x => ∫ y in K, f (x,y)) (∫ z in Set.Icc a b ×ˢ K, f z) :=
    HasM.fst (by rw [Measure.prod_restrict]; /-> c0 : 0 < c✝;  hc : c✝ * (b - a) ^ 2 < π ^ 2;  d : ∀ (x : ℝ) (y : E), HasDerivAt (fun x => f✝ (x, y)) (g (x, y)) x;  H : ∀ (x : ℝ), ∫ (y : E) in K, f✝ (x, y) ^ 2 ≤ (∫ (y : E) in K, f✝ (x, y)) ^ 2 / V + 1 / c✝ * ∫ (y : E) in K, D (x, y);  cf : Continuous f✝;  c : Continuous f  ⊢ HasM ((volume.prod volume).restrict (Set.Icc a b ×ˢ K)) f (∫ (z : ℝ × E) in Set.Icc a b ×ˢ K, f z) -/ exact hK (I.prod k) f c)
  have co (f : ℝ × E → ℝ) (c : Continuous f) : Continuous fun x => ∫ y in K, f (x,y) := continuous_parametric_integral_of_continuous (f := fun x y => f (x,y)) c k
  have P := poin1 h c0 hc (f := fun x => ∫ y in K, f (x,y)) (fun x => by
    --> x : ℝ  ⊢ HasDerivAt (fun x => ∫ (y : E) in K, f (x, y)) (∫ (y : E) in K, g (x, y)) x
    obtain ⟨C,e⟩ := ((isCompact_closedBall x 1).prod k).exists_bound_of_continuousOn cg.continuousOn
    --> C : ℝ;  e : ∀ x_1 ∈ Metric.closedBall x 1 ×ˢ K, ‖g x_1‖ ≤ C
    exact (hasDerivAt_integral_of_dominated_loc_of_deriv_le (F := fun x y => f (x,y)) (F' := fun x y => g (x,y)) (Metric.closedBall_mem_nhds x one_pos) (.of_forall fun x => (hK k fun y => f (x,y)).i.1) (hK k fun y => f (x,y)).i (hK k fun y => g (x,y)).i.1
      ((ae_restrict_mem k.measurableSet).mono fun y m x n => e (x,y) ⟨n,m⟩) (hK k fun _ => C).i (.of_forall fun y x _ => d x y)).2) (co g cg)
  --> P : ∫ (x : ℝ) in Set.Icc a b, (∫ (y : E) in K, f (x, y)) ^ 2 ≤ (∫ (x : ℝ) in Set.Icc a b, ∫ (y : E) in K, f (x, y)) ^ 2 / (b - a) + 1 / c * ∫ (x : ℝ) in Set.Icc a b, (∫ (y : E) in K, g (x, y)) ^ 2
  have A := (fu _ (cf.fun_pow 2)).le (((hK I _ ((co f cf).fun_pow 2)).mul (1/V)).add ((fu D cD).mul (1/c))) fun x => by linear_combination H x
  --> A : ∫ (z : ℝ × E) in Set.Icc a b ×ˢ K, f z ^ 2 ≤ (1 / V * ∫ (x : ℝ) in Set.Icc a b, (∫ (y : E) in K, f (x, y)) ^ 2) + 1 / c * ∫ (z : ℝ × E) in Set.Icc a b ×ˢ K, D z
  have B := ((hK I _ ((co g cg).fun_pow 2)).mul (1/V)).le (fu _ (cg.fun_pow 2)) fun x => by
    --> x : ℝ  ⊢ 1 / V * (∫ (y : E) in K, g (x, y)) ^ 2 ≤ ∫ (y : E) in K, g (x, y) ^ 2
    linear_combination HasM.zero.le (hvar k (f := fun y => g (x,y)) (by fun_prop) v p) fun _ => sq_nonneg _
  --> B : 1 / V * ∫ (x : ℝ) in Set.Icc a b, (∫ (y : E) in K, g (x, y)) ^ 2 ≤ ∫ (z : ℝ × E) in Set.Icc a b ×ˢ K, g z ^ 2
  rw [(fu f cf).e] at P
  --> P : … ≤ (∫ (z : ℝ × E) in Set.Icc a b ×ˢ K, f z) ^ 2 / (b - a) + …
  rw [((hK (I.prod k) fun z => g z^2).add (hK (I.prod k) D)).e, ← div_div]
  --> ⊢ … ≤ … / (b - a) / V + 1 / c * ((∫ (x : ℝ × E) in Set.Icc a b ×ˢ K, g x ^ 2) + ∫ (x : ℝ × E) in Set.Icc a b ×ˢ K, D x)
  linear_combination A+1/V*P+1/c*B
end
def iv (a b x : ℝ) : ℝ := if a < x ∧ x ≤ b then 1 else 0
def bx (l h : Fin 3 → ℝ) (x : Space) : ℝ := ∏ k, iv (l k) (h k) (x k)
lemma bx_eq (l h x) : bx l h x = if ∀ k, l k < x k ∧ x k ≤ h k then 1 else 0 := by simp [bx, iv, prod_boole]
lemma bx0 (l h x) : 0 ≤ bx l h x := by rw [bx_eq]; /-> ⊢ 0 ≤ if ∀ (k : Fin 3), l k < x.ofLp k ∧ x.ofLp k ≤ h k then 1 else 0 -/ split_ifs <;> simp
lemma has_iv {a b : ℝ} (h : a ≤ b) {F f : ℝ → ℝ} (d : ∀ x, HasDerivAt F (f x) x) (c : Continuous f) : Has (fun x => iv a b x*f x) (F b-F a) := by
  have := ftc h (fun x _ => d x) c.continuousOn
  --> this : HasM (volume.restrict (Set.Icc a b)) f (F b - F a)
  rw [← restrict_Ioc_eq_restrict_Icc] at this
  --> this : HasM (volume.restrict (Set.Ioc a b)) f (F b - F a)
  exact HasM.cg ⟨(integrable_indicator_iff measurableSet_Ioc).2 this.i, (integral_indicator measurableSet_Ioc).trans this.e⟩ (fun x => by simp [iv, Set.indicator]) rfl
lemma has_pi {ι E : Type} [Fintype ι] [MeasureSpace E] [SigmaFinite (volume : Measure E)] {f : ι → E → ℝ} {c : ι → ℝ} (h : ∀ k, Has (f k) (c k)) : Has (fun x : ι → E => ∏ k, f k (x k)) (∏ k, c k) :=
  ⟨Integrable.fintype_prod fun k => (h k).i, by rw [integral_fintype_prod_volume_eq_prod]; /-> ⊢ ∏ i, ∫ (x : E), f i x = ∏ k, c k -/ simp only [(h _).e]⟩
lemma has_bx {l h : Fin 3 → ℝ} (o : ∀ k, l k < h k) {F f : Fin 3 → ℝ → ℝ} (d : ∀ k x, HasDerivAt (F k) (f k x) x) (c : ∀ k, Continuous (f k)) :
    Has (fun x => bx l h x*∏ k, f k (x k)) (∏ k, (F k (h k)-F k (l k))) :=
  ((has_pi fun k => has_iv (o k).le (d k) (c k)).comp (PiLp.volume_preserving_ofLp _)).cg (fun x => by rw [prod_mul_distrib]; rfl) rfl
lemma bx_vol {l h : Fin 3 → ℝ} (o : ∀ k, l k < h k) : Has (bx l h) (∏ k, (h k-l k)) := by
  simpa using has_bx o (fun _ => hasDerivAt_id') fun _ => continuous_const
lemma bi_bx (l h) : BI (bx l h) := by
  by_cases o : ∀ k, l k < h k
  --> o : ∀ (k : Fin 3), l k < h k
  · refine ⟨Finset.measurable_prod _ fun k _ => ?_, (bx_vol o).i, 1, fun x => by rw [bx_eq]; /-> x : Space  ⊢ |if ∀ (k : Fin 3), l k < x.ofLp k ∧ x.ofLp k ≤ h k then 1 else 0| ≤ 1 -/ split_ifs <;> simp⟩
    --> k : Fin 3;  x✝ : k ∈ univ  ⊢ Measurable fun a => iv (l k) (h k) (a.ofLp k)
    exact Measurable.ite (measurableSet_Ioc.preimage (f := fun x : Space => x k) (by fun_prop)) measurable_const measurable_const
  --> o : ¬∀ (k : Fin 3), l k < h k
  · rw [show bx l h = 0 from funext fun x => by rw [bx_eq, if_neg fun H => o fun k => (H k).1.trans_le (H k).2]; rfl]; /-> ⊢ BI 0 -/ exact (BS Space).zero_mem
lemma dF1 {a : ℝ} (h : 0 < a) (x) : HasDerivAt (F1 a) (exp (-a*x^2)) x := by
  rw [show F1 a = FF a from funext fun u => (FF_erf h u).symm]; exact dFF a x
lemma dF2 {a : ℝ} (h : 0 < a) (x) : HasDerivAt (F2 a) (F1 a x) x := by
  have i := hasDerivAt_id' x
  --> i : HasDerivAt (fun x => x) 1 x
  exact ((i.fun_mul (dF1 h x)).fun_add (((i.fun_mul i).const_mul (-a)).exp.div_const (2*a))).congr_deriv (by rw [sq]; field_simp; /-> ⊢ (F1 a x + x * rexp (-(x ^ 2 * a))) * 2 + -(x * rexp (-(x ^ 2 * a)) * (1 + 1)) = F1 a x * 2 -/ ring)
lemma bx_gs {l h : Fin 3 → ℝ} (o : ∀ k, l k < h k) {a : ℝ} (p : 0 < a) (c : Space) : Has (fun x => bx l h x*gs a c x) (∏ k, (F1 a (h k-c k)-F1 a (l k-c k))) :=
  (has_bx o (fun k x => (dF1 p _).comp_sub_const x (c k)) (fun k => by fun_prop)).cg (fun x => by rw [gs, nsq, mul_sum, exp_sum]; rfl) rfl
lemma bx_bx {l h L H : Fin 3 → ℝ} (o : ∀ k, l k < h k) (O : ∀ k, L k < H k) {a : ℝ} (p : 0 < a) :
    Has (fun z : Space × Space => bx l h z.1*bx L H z.2*exp (-a*‖z.1-z.2‖^2)) (∏ k, (F2 a (h k-L k)-F2 a (l k-L k)-F2 a (h k-H k)+F2 a (l k-H k))) := by
  have c : Continuous (F1 a) := continuous_iff_continuousAt.2 fun x => (dF1 p x).continuousAt
  have A := (has_bx O (fun k x => ((dF2 p _).comp_const_sub (l k) x).fun_sub ((dF2 p _).comp_const_sub (h k) x)) (fun k => by fun_prop))
  --> A : Has (fun x => bx L H x * ∏ k, (-F1 a (l k - x.ofLp k) - -F1 a (h k - x.ofLp k))) (∏ k, (F2 a (l k - H k) - F2 a (h k - H k) - (F2 a (l k - L k) - F2 a (h k - L k))))
  simp only [neg_sub_neg] at A
  --> A : Has (fun x => bx L H x * ∏ x_1, (F1 a (h x_1 - x.ofLp x_1) - F1 a (l x_1 - x.ofLp x_1))) …
  have := (bi_bx l h).m; have := (bi_bx L H).m
  --> this✝ : Measurable (bx l h);  this : Measurable (bx L H)
  exact ((tonelli A (.of_forall (bx_gs o p)) (fun _ _ => mul_nonneg (bx0 _ _ _) (exp_pos _).le) (by unfold gs; fun_prop)).comp Measure.measurePreserving_swap).cg (fun z => by simp [gs]; ring) (prod_congr rfl fun _ _ => by ring)
def v3 (z : ℝ × ℝ × ℝ) : Space := z.1•ek 0+z.2.1•ek 1+z.2.2•ek 2
@[fun_prop] lemma v3c : Continuous v3 := by unfold v3; fun_prop
lemma v3m : MeasurePreserving v3 := by
  have := (PiLp.volume_preserving_toLp (Fin 3)).comp ((volume_preserving_piFinSuccAbove (fun _ : Fin 3 => ℝ) 0).symm.comp ((MeasurePreserving.id volume).prod (volume_preserving_finTwoArrow ℝ).symm))
  refine (congrArg (MeasurePreserving · volume volume) ?_).mp this
  ext z k; fin_cases k <;> simp [v3, ek] <;> rfl
lemma poinB {l h : Fin 3 → ℝ} (o : ∀ k, l k < h k) {c : ℝ} (c0 : 0 < c) (hc : ∀ k, c*(h k-l k)^2 < π^2) (f : SS) :
    ∫ x, bx l h x*(f x*f x) ≤ fn (bi_bx l h) f^2/(∏ k, (h k-l k)) + 1/c*∫ x, bx l h x*∑ k, dd k f x*dd k f x := by
  have e {g : Space → ℝ} (b : BI g) : ∫ x, bx l h x*g x = ∫ z in Set.Icc (l 0) (h 0) ×ˢ Set.Icc (l 1) (h 1) ×ˢ Set.Icc (l 2) (h 2), g (v3 z) := by
    refine Eq.trans ?_ (setIntegral_congr_set (Measure.set_prod_ae_eq Ioc_ae_eq_Icc (Measure.set_prod_ae_eq Ioc_ae_eq_Icc Ioc_ae_eq_Icc)))
    --> ⊢ ∫ (x : Space), bx l h x * g x = ∫ (x : ℝ × ℝ × ℝ) in Set.Ioc (l 0) (h 0) ×ˢ Set.Ioc (l 1) (h 1) ×ˢ Set.Ioc (l 2) (h 2), g (v3 x)
    rw [← (((bi_bx l h).mul b).i.has.comp v3m).e, ← integral_indicator (by measurability)]
    --> ⊢ ∫ (x : ℝ × ℝ × ℝ), bx l h (v3 x) * g (v3 x) ∂volume = ∫ (x : ℝ × ℝ × ℝ), (Set.Ioc (l 0) (h 0) ×ˢ …).indicator (fun x => g (v3 x)) x
    congr 1; ext z; /-> z : ℝ × ℝ × ℝ  ⊢ bx l h (v3 z) * g (v3 z) = … (fun x => g (v3 x)) z -/ simp [bx_eq, Set.indicator, Fin.forall_fin_succ, v3, ek]
  have d {k} {u : ℝ → Space} {x} (h : HasDerivAt u (ek k) x) : HasDerivAt (fun t => f (u t)) (dd k f (u x)) x := (f.hasFDerivAt _).comp_hasDerivAt x h
  have s (k x) : HasDerivAt (fun t : ℝ => t•ek k) (ek k) x := by simpa using (hasDerivAt_id' x).smul_const (ek k)
  have v (k) := volume_real_Icc_of_le (o k).le
  --> v : ∀ (k : Fin 3), volume.real (Set.Icc (l k) (h k)) = h k - l k
  have p (k) := sub_pos.2 (o k)
  --> p : ∀ (k : Fin 3), 0 < h k - l k
  have := poinS (isCompact_Icc.prod isCompact_Icc) ((measureReal_prod_prod _ _).trans (congrArg₂ _ (v 1) (v 2))) (mul_pos (p 1) (p 2)) (o 0) c0 (hc 0)
    (fun z => f (v3 z)) (fun z => dd 0 f (v3 z)) (fun z => dd 1 f (v3 z)^2+dd 2 f (v3 z)^2) (fun x y => d (by simpa [v3] using s 0 x)) fun x =>
    poinS isCompact_Icc (v 2) (p 2) (o 1) c0 (hc 1) (fun z => f (v3 (x,z))) (fun z => dd 1 f (v3 (x,z))) (fun z => dd 2 f (v3 (x,z))^2) (fun x y => d (by simpa [v3] using s 1 x)) fun y =>
    poin1 (o 2) c0 (hc 2) (g := fun z => dd 2 f (v3 (x,y,z))) (fun x => d (by simpa [v3] using s 2 x)) (by fun_prop)
  rw [← (has_fn _ f).e, e (sbi f), e ((sbi f).mul (sbi f)), e (BI.sum _ fun k _ => (sbi _).mul (sbi _))]
  --> ⊢ ∫ (z : ℝ × ℝ × ℝ) in Set.Icc (l 0) (h 0) ×ˢ Set.Icc (l 1) (h 1) ×ˢ Set.Icc (l 2) (h 2), f (v3 z) * f (v3 z) ≤ (∫ (z : ℝ × ℝ × ℝ) in Set.Icc (l 0) (h 0) ×ˢ Set.Icc (l 1) (h 1) ×ˢ Set.Icc (l 2) (h 2), f (v3 z)) ^ 2 / ∏ k, (h k - l k) + 1 / c * ∫ (z : ℝ × ℝ × ℝ) in Set.Icc (l 0) (h 0) ×ˢ Set.Icc (l 1) (h 1) ×ˢ Set.Icc (l 2) (h 2), ∑ i, ((dd i) f) (v3 z) * ((dd i) f) (v3 z)
  simpa only [← sq, Fin.sum_univ_three, Fin.prod_univ_three, add_assoc, mul_assoc] using this

abbrev XX (N : ℕ) := Fin N → Space
section nbody
variable {N : ℕ} {i j : Fin N}
lemma mp_sw {κ : Type} [Fintype κ] (σ : Equiv.Perm (Fin N ⊕ κ)) : MeasurePreserving (fun z : XX N × (κ → Space) => ((fun k => Sum.elim z.1 z.2 (σ (.inl k)), fun k => Sum.elim z.1 z.2 (σ (.inr k))) : XX N × (κ → Space))) := by
  have a := volume_measurePreserving_sumPiEquivProdPi (fun _ : Fin N ⊕ κ => Space)
  --> a : MeasurePreserving (⇑(MeasurableEquiv.sumPiEquivProdPi fun x => Space)) volume volume
  exact a.comp ((volume_measurePreserving_piCongrLeft (fun _ => Space) σ).symm.comp a.symm)
lemma mp_cg {α β : Type} [MeasureSpace α] [MeasureSpace β] {f g : α → β} (h : MeasurePreserving f) (e : ∀ x, g x = f x) : MeasurePreserving g := funext e ▸ h
lemma mp1 (i : Fin N) : MeasurePreserving fun z : XX N × Space => (update z.1 i z.2, z.1 i) := by
  have a := volume_preserving_funUnique Unit Space; have d := MeasurePreserving.id (volume : Measure (XX N))
  refine mp_cg ((d.prod a).comp ((mp_sw (.swap (.inl i) (.inr ()))).comp (d.prod a.symm))) fun z => Prod.ext (funext fun k => ?_) (by simp)
  by_cases h : k = i <;> simp [h, Equiv.swap_apply_def]
def up2 (i j : Fin N) (x : XX N) (z : Space × Space) := update (update x i z.1) j z.2
lemma up2i (h : i ≠ j) (x z) : up2 i j x z i = z.1 := by simp [up2, h]
lemma up2j (x z) : up2 i j x z j = z.2 := by simp [up2]
lemma up2u (x z w) : up2 i j (up2 i j x z) w = up2 i j x w := by funext k; simp only [up2, update_apply]; /-> k : Fin N  ⊢ (if k = j then w.2 else if k = i then w.1 else if k = j then z.2 else if k = i then z.1 else x k) = if k = j then w.2 else if k = i then w.1 else x k -/ split_ifs <;> rfl
lemma up2c (h : i ≠ j) (x z) : up2 j i x z = up2 i j x z.swap := update_comm h.symm _ _ _
lemma mp2 (h : i ≠ j) : MeasurePreserving fun z : XX N × Space × Space => (up2 i j z.1 z.2, z.1 i, z.1 j) := by
  have a := volume_preserving_finTwoArrow Space; have d := MeasurePreserving.id (volume : Measure (XX N))
  --> a : MeasurePreserving (⇑MeasurableEquiv.finTwoArrow) volume volume
  --> d : MeasurePreserving id volume volume
  refine mp_cg ((d.prod a).comp ((mp_sw (.swap (.inl i) (.inr 0) * .swap (.inl j) (.inr 1))).comp (d.prod a.symm))) fun z => Prod.ext (funext fun k => ?_) (by simp [Equiv.swap_apply_def, h.symm])
  --> z : XX N × Space × Space;  k : Fin N
  --> ⊢ (up2 i j z.1 z.2, z.1 i, z.1 j).1 k = ((Prod.map id ⇑MeasurableEquiv.finTwoArrow ∘ (fun z => (fun k => Sum.elim z.1 z.2 ((Equiv.swap (Sum.inl i) (Sum.inr 0) * Equiv.swap (Sum.inl j) (Sum.inr 1)) (Sum.inl k)), fun k => Sum.elim z.1 z.2 ((Equiv.swap (Sum.inl i) (Sum.inr 0) * Equiv.swap (Sum.inl j) (Sum.inr 1)) (Sum.inr k)))) ∘ Prod.map id ⇑MeasurableEquiv.finTwoArrow.symm) z).1 k
  by_cases p : k = i <;> by_cases q : k = j <;> simp_all [up2, Equiv.swap_apply_def]
def k0 := nn 1 0
lemma hk0 : Has k0 1 := has_nn one_pos 0
lemma sl1 (i : Fin N) {F : XX N → ℝ} {c} (H : Has F c) : Has (fun x => k0 (x i)*∫ y, F (update x i y)) c :=
  (HasM.fst ((H.prod hk0).comp (mp1 i))).cg (fun x => by simp only [integral_mul_const]; ring) (by simp)
lemma sl2 (h : i ≠ j) {F : XX N → ℝ} {c} (H : Has F c) : Has (fun x => k0 (x i)*k0 (x j)*∫ y, F (up2 i j x y)) c :=
  (HasM.fst ((H.prod (hk0.prod hk0)).comp (mp2 h))).cg (fun x => by simp only [integral_mul_const]; ring) (by simp)
lemma pr1 (i : Fin N) {f : Fin N → Space → ℝ} {c : Fin N → ℝ} (H : ∀ k, Has (f k) (c k)) {w : Space → ℝ} {a} (W : Has w a) :
    Has (fun x : XX N => w (x i)*∏ k ∈ univ.erase i, f k (x k)) (a*∏ k ∈ univ.erase i, c k) := by
  refine (has_pi (f := update f i w) (c := update c i a) fun k => by by_cases h : k = i <;> simp [h, H, W]).cg (fun x => ?_) ?_ <;>
  · rw [← mul_prod_erase univ _ (mem_univ i), update_self]; congr 1; exact prod_congr rfl fun k h => by rw [update_of_ne (ne_of_mem_erase h)]
lemma pe2 (h : i ≠ j) (f : Fin N → ℝ) : ∏ k, f k = f i*f j*∏ k ∈ (univ.erase i).erase j, f k := by
  rw [mul_assoc, mul_prod_erase _ f (by simp [h.symm]), mul_prod_erase _ f (mem_univ i)]
lemma pr2 (h : i ≠ j) {f : Fin N → Space → ℝ} {c : Fin N → ℝ} (H : ∀ k, Has (f k) (c k)) {w : Space × Space → ℝ} {a} (W : Has w a) :
    Has (fun x : XX N => w (x i,x j)*∏ k ∈ (univ.erase i).erase j, f k (x k)) (a*∏ k ∈ (univ.erase i).erase j, c k) := by
  have A : Has (fun x : XX N => k0 (x i)*k0 (x j)*∏ k ∈ (univ.erase i).erase j, f k (x k)) (∏ k ∈ (univ.erase i).erase j, c k) := by
    refine (has_pi (f := fun k => if k = i ∨ k = j then k0 else f k) (c := fun k => if k = i ∨ k = j then 1 else c k) fun k => by split_ifs; exacts [hk0, H k]).cg (fun x => ?_) ?_ <;>
    · rw [pe2 h]; simp only [true_or, or_true, if_true, one_mul]
      first | refine prod_congr rfl ?_ | refine congrArg _ (prod_congr rfl ?_)
      intro k m; simp at m; simp [m]
  refine (HasM.fst ((A.prod W).comp (mp2 h))).cg (fun x => (((hk0.prod hk0).mul _).cg (fun z => ?_) (by rw [mul_one, mul_one])).e.symm) (mul_comm _ _)
  --> x : XX N;  z : Space × Space
  --> ⊢ (k0 ((up2 i j (x, z).1 (x, z).2, (x, z).1 i, (x, z).1 j).1 i) * k0 ((up2 i j (x, z).1 (x, z).2, (x, z).1 i, (x, z).1 j).1 j) * ∏ k ∈ (univ.erase i).erase j, f k ((up2 i j (x, z).1 (x, z).2, (x, z).1 i, (x, z).1 j).1 k)) * w (up2 i j (x, z).1 (x, z).2, (x, z).1 i, (x, z).1 j).2 = (w (x i, x j) * …) * (k0 z.1 * k0 z.2)
  simp only [up2i h, up2j]
  --> ⊢ (k0 z.1 * k0 z.2 * ∏ x_1 ∈ (univ.erase i).erase j, f x_1 (up2 i j x z x_1)) * w (x i, x j) = …
  rw [prod_congr rfl (g := fun k => f k (x k)) fun k m => by simp at m; simp [up2, m]]; /-> ⊢ (k0 z.1 * k0 z.2 * …) * w (x i, x j) = (w (x i, x j) * ∏ k ∈ (univ.erase i).erase j, f k (x k)) * (k0 z.1 * k0 z.2) -/ ring

abbrev VV (N : ℕ) := BS (XX N)
lemma bs1 (g : SS) (u : VV N) (i x) : Integrable fun y => g y*u.1 (update x i y) :=
  ((sbi g).bmul (u.2.m.comp (measurable_update x)) (u.2.b.imp fun _ h _ => h _)).i
lemma bsw (f g : SS) (u : VV N) (i) : BI fun z : XX N × Space => f (z.1 i)*(g z.2*u.1 (update z.1 i z.2)) := by
  have b := BI.prod (u.2.bmul (g := fun x => g (x i)) (by fun_prop) ((sbi g).b.imp fun _ h _ => h _)) (sbi f)
  --> b : BI fun z => ↑u z.1 * g (z.1 i) * f z.2
  have : BI _ := ⟨b.m.comp (mp1 i).measurable, (b.i.has.comp (mp1 i)).i, b.b.imp fun _ h _ => h _⟩
  --> this : BI ((fun z => ↑u z.1 * g (z.1 i) * f z.2) ∘ fun z => (update z.1 i z.2, z.1 i))
  convert this using 2; simp; /-> x✝ : XX N × Space  ⊢ f (x✝.1 i) * (g x✝.2 * ↑u (update x✝.1 i x✝.2)) = ↑u (update x✝.1 i x✝.2) * g x✝.2 * f (x✝.1 i) -/ ring
def e0' (i : Fin N) (f g : SS) (u : VV N) : VV N := ⟨fun x => f (x i)*∫ y, g y*u.1 (update x i y), by
  --> ⊢ (fun x => f (x i) * ∫ (y : Space), g y * ↑u (update x i y)) ∈ VV N
  have b := bsw f g u i
  --> b : BI fun z => f (z.1 i) * (g z.2 * ↑u (update z.1 i z.2))
  refine ⟨?_, ?_, ?_⟩
  --> ⊢ Measurable fun x => f (x i) * ∫ (y : Space), g y * ↑u (update x i y)
  · simpa only [integral_const_mul] using (b.m.stronglyMeasurable.integral_prod_right' (ν := volume)).measurable
  --> ⊢ Integrable (fun x => f (x i) * ∫ (y : Space), g y * ↑u (update x i y)) volume
  · simpa only [integral_const_mul] using b.i.integral_prod_left
  --> ⊢ ∃ C, ∀ (x : XX N), |f (x i) * ∫ (y : Space), g y * ↑u (update x i y)| ≤ C
  · obtain ⟨C,c⟩ := u.2.b; obtain ⟨D,d⟩ := (sbi f).b
    --> C : ℝ;  c : ∀ (x : XX N), |↑u x| ≤ C;  D : ℝ;  d : ∀ (x : Space), |f x| ≤ D
    refine ⟨D*∫ y, |g y| *C, fun x => ?_⟩
    --> x : XX N  ⊢ |f (x i) * ∫ (y : Space), g y * ↑u (update x i y)| ≤ D * ∫ (y : Space), |g y| * C
    rw [abs_mul]; refine mul_le_mul (d _) (norm_integral_le_of_norm_le ((sbi g).i.abs.mul_const C) (f := fun y => g y*u.1 (update x i y)) (.of_forall fun y => ?_)) (abs_nonneg _) ((abs_nonneg _).trans (d 0))
    --> y : Space  ⊢ ‖g y * ↑u (update x i y)‖ ≤ |g y| * C
    rw [norm_eq_abs, abs_mul]; gcongr; /-> ⊢ |↑u (update x i y)| ≤ C -/ exact c _⟩
def ee (i : Fin N) : SS →ₗ[ℝ] SS →ₗ[ℝ] VV N →ₗ[ℝ] VV N := LinearMap.mk₂ ℝ (fun f g =>
  { toFun := e0' i f g
    map_add' := fun u v => by ext x; /-> x : XX N  ⊢ ↑(e0' i f g (u + v)) x = ↑(e0' i f g u + e0' i f g v) x -/ simp [e0', mul_add, integral_add (bs1 _ _ _ _) (bs1 _ _ _ _)]
    map_smul' := fun c u => by ext x; simp [e0', mul_left_comm _ c, integral_const_mul] })
  (fun _ _ _ => by ext u x; simp [e0', add_mul]) (fun _ _ _ => by ext u x; /-> u : ↥(VV N);  x : XX N  ⊢ ↑({ toFun := e0' i (x✝² • x✝¹) x✝, map_add' := ⋯, map_smul' := ⋯ } u) x = ↑((x✝² • { toFun := e0' i x✝¹ x✝, map_add' := ⋯, map_smul' := ⋯ }) u) x -/ simp [e0', mul_assoc])
  (fun _ _ _ => by ext u x; simp [e0', mul_add, add_mul, integral_add (bs1 _ _ _ _) (bs1 _ _ _ _)]) (fun c _ _ => by ext u x; /-> u : ↥(VV N);  x : XX N  ⊢ ↑({ toFun := e0' i x✝¹ (c • x✝), map_add' := ⋯, map_smul' := ⋯ } u) x = ↑((c • { toFun := e0' i x✝¹ x✝, map_add' := ⋯, map_smul' := ⋯ }) u) x -/ simp [e0', mul_assoc, mul_left_comm _ c, integral_const_mul])
lemma ee_app (f g : SS) (u : VV N) (x) : (ee i f g u).1 x = f (x i)*∫ y, g y*u.1 (update x i y) := rfl
def II : VV N →ₗ[ℝ] VV N →ₗ[ℝ] ℝ := LinearMap.mk₂ ℝ (fun u v => ∫ x, u.1 x*v.1 x)
  (fun a b c => by simp [add_mul, integral_add (BI.mul a.2 c.2).i (BI.mul b.2 c.2).i]) (fun _ _ _ => by simp [mul_assoc, integral_const_mul])
  (fun a b c => by simp [mul_add, integral_add (BI.mul a.2 b.2).i (BI.mul a.2 c.2).i]) (fun c _ _ => by simp [mul_left_comm _ c, integral_const_mul])
lemma has_II (u v : VV N) : Has (fun x => u.1 x*v.1 x) (II u v) := (BI.mul u.2 v.2).i.has
lemma II_c (u v : VV N) : II u v = II v u := (has_II u v).eq (has_II v u) fun _ => mul_comm _ _
lemma II0 (u : VV N) : 0 ≤ II u u := HasM.zero.le (has_II u u) fun _ => mul_self_nonneg _
lemma has_ee (i) (f g : SS) (u v : VV N) : Has (fun x : XX N => k0 (x i)*((∫ y, f y*u.1 (update x i y))*∫ y, g y*v.1 (update x i y))) (II u (ee i f g v)) :=
  (sl1 i (has_II _ _)).cg (fun x => by simp only [ee_app, update_self, update_idem, ← mul_assoc, integral_mul_const]; simp only [mul_comm (f _)]) rfl
lemma ee_adj (f g : SS) (u v : VV N) : II (ee i f g u) v = II u (ee i g f v) :=
  (II_c _ _).trans ((has_ee i f g v u).eq (has_ee i g f u v) fun x => by ring)
lemma ee_ee (f g h k : SS) (u : VV N) : ee i f g (ee i h k u) = ip g h • ee i f k u := by
  ext x; simp only [ee_app, update_self, update_idem, ← mul_assoc, integral_mul_const, (has_ip _ _).e, SetLike.val_smul, Pi.smul_apply, smul_eq_mul]; /-> x : XX N  ⊢ f (x i) * (ip g) h * ∫ (y : Space), k y * ↑u (update x i y) = (ip g) h * f (x i) * ∫ (y : Space), k y * ↑u (update x i y) -/ ring
def am (f g : SS) (u : Space × Space → ℝ) := ∫ z : Space × Space, f z.1*g z.2*u z
lemma am_sw (f g u) : am f g (fun z => u z.swap) = am g f u := by
  refine Eq.trans ?_ (integral_prod_swap _); simp only [am, Prod.fst_swap, Prod.snd_swap, mul_comm (f _)]; /-> ⊢ ∫ (z : Space × Space), g z.2 * f z.1 * u z.swap = ∫ (z : Space × Space), g z.2 * f z.1 * u z.swap ∂volume.prod volume -/ rfl
lemma ee2 (n : i ≠ j) (f g h k : SS) (u : VV N) (x) : (ee i f g (ee j h k u)).1 x = f (x i)*h (x j)*am g k fun z => u.1 (up2 i j x z) := by
  have b := ((sbi g).prod (sbi k)).bmul (g := fun z => u.1 (up2 i j x z)) (u.2.m.comp (by unfold up2; fun_prop)) (u.2.b.imp fun _ h _ => h _)
  --> b : BI fun x_1 => g x_1.1 * k x_1.2 * ↑u (up2 i j x x_1)
  rw [am, ← (HasM.fst b.i.has).e]
  --> ⊢ … = f (x i) * h (x j) * ∫ (x_1 : Space) (y : Space), g (x_1, y).1 * k (x_1, y).2 * ↑u (up2 i j x (x_1, y))
  simp only [ee_app, update_of_ne n.symm, up2, mul_assoc, mul_left_comm _ (h (x j)), integral_const_mul]
lemma ee_c (n : i ≠ j) (f g h k : SS) (u : VV N) : ee i f g (ee j h k u) = ee j h k (ee i f g u) := by
  ext x; rw [ee2 n, ee2 n.symm, ← am_sw]; simp only [up2c n]; /-> x : XX N  ⊢ (f (x i) * h (x j) * am k g fun z => ↑u (up2 i j x z.swap)) = h (x j) * f (x i) * am k g fun z => ↑u (up2 i j x z.swap) -/ ring
def An (s : Finset (Fin N)) (u : VV N) := ∀ i ∈ s, ∀ j ∈ s, i ≠ j → ∀ x, u.1 (x ∘ Equiv.swap i j) = -u.1 x
variable {s t : Finset (Fin N)} {u : VV N}
def EE (s : Finset (Fin N)) : SS →ₗ[ℝ] SS →ₗ[ℝ] VV N →ₗ[ℝ] VV N := ∑ i ∈ s, ee i
lemma EE_app (f g) : EE s f g u = ∑ i ∈ s, ee i f g u := by simp [EE]
lemma EE_adj (f g) (v : VV N) : II (EE s f g u) v = II u (EE s g f v) := by simp [EE_app, ee_adj]
lemma EE2 (f g h k) : EE s f g (EE s h k u) = ip g h • EE s f k u + ∑ i ∈ s, ∑ j ∈ s, if i = j then 0 else ee i f g (ee j h k u) := by
  rw [EE_app, EE_app, EE_app, smul_sum, ← sum_add_distrib]
  --> ⊢ ∑ i ∈ s, (((ee i) f) g) (∑ i ∈ s, (((ee i) h) k) u) = ∑ x ∈ s, ((ip g) h • (((ee x) f) k) u + ∑ j ∈ s, if x = j then 0 else (((ee x) f) g) ((((ee j) h) k) u))
  refine sum_congr rfl fun i m => ?_
  --> i : Fin N;  m : i ∈ s
  --> ⊢ … = (ip g) h • (((ee i) f) k) u + ∑ j ∈ s, if i = j then 0 else (((ee i) f) g) ((((ee j) h) k) u)
  rw [map_sum, ← add_sum_erase _ _ m, ee_ee, sum_ite]; /-> ⊢ (ip g) h • (((ee i) f) k) u + ∑ x ∈ s.erase i, (((ee i) f) g) ((((ee x) h) k) u) = (ip g) h • (((ee i) f) k) u + (∑ x ∈ s with i = x, 0 + ∑ x ∈ s with ¬i = x, (((ee i) f) g) ((((ee x) h) k) u)) -/ simp [filter_ne]
lemma EE_c (f g h k) : EE s f g (EE s h k u) - ip g h • EE s f k u = EE s h k (EE s f g u) - ip k f • EE s h g u := by
  simp only [EE2, add_sub_cancel_left]; rw [sum_comm]
  --> ⊢ (∑ y ∈ s, ∑ x ∈ s, if x = y then 0 else (((ee x) f) g) ((((ee y) h) k) u)) = ∑ i ∈ s, ∑ j ∈ s, if i = j then 0 else (((ee i) h) k) ((((ee j) f) g) u)
  refine sum_congr rfl fun i _ => sum_congr rfl fun j _ => ?_
  --> i : Fin N;  x✝¹ : i ∈ s;  j : Fin N;  x✝ : j ∈ s
  --> ⊢ (if j = i then 0 else (((ee j) f) g) ((((ee i) h) k) u)) = …
  by_cases n : i = j
  --> n : i = j
  · simp [n]
  --> n : ¬i = j
  · rw [if_neg n, if_neg (Ne.symm n), ee_c n]
lemma EE_d (d : Disjoint s t) (f g h k) : EE s f g (EE t h k u) = EE t h k (EE s f g u) := by
  simp only [EE_app, map_sum]; rw [sum_comm]
  --> ⊢ ∑ y ∈ s, ∑ x ∈ t, (((ee y) f) g) ((((ee x) h) k) u) = ∑ x ∈ s, ∑ i ∈ t, (((ee i) h) k) ((((ee x) f) g) u)
  exact sum_congr rfl fun i a => sum_congr rfl fun j b => ee_c (disjoint_iff_ne.1 d i a j b) _ _ _ _ _
lemma An.x (a : An s u) (f g h k) : EE s f g (EE s h k u) - ip g h • EE s f k u = -(EE s f k (EE s h g u) - ip k h • EE s f g u) := by
  simp only [EE2, add_sub_cancel_left, ← sum_neg_distrib]
  --> ⊢ (∑ i ∈ s, ∑ j ∈ s, if i = j then 0 else (((ee i) f) g) ((((ee j) h) k) u)) = ∑ x ∈ s, ∑ x_1 ∈ s, -if x = x_1 then 0 else (((ee x) f) k) ((((ee x_1) h) g) u)
  refine sum_congr rfl fun i p => sum_congr rfl fun j q => ?_
  --> i : Fin N;  p : i ∈ s;  j : Fin N;  q : j ∈ s
  --> ⊢ (if i = j then 0 else (((ee i) f) g) ((((ee j) h) k) u)) = -if i = j then 0 else (((ee i) f) k) ((((ee j) h) g) u)
  split_ifs with n; /-> n : i = j  ⊢ 0 = -0 -/ simp
  --> n : ¬i = j  ⊢ (((ee i) f) g) ((((ee j) h) k) u) = -(((ee i) f) k) ((((ee j) h) g) u)
  ext x
  --> x : XX N  ⊢ ↑((((ee i) f) g) ((((ee j) h) k) u)) x = ↑(-(((ee i) f) k) ((((ee j) h) g) u)) x
  have e (z : Space × Space) : u.1 (up2 i j x z.swap) = -u.1 (up2 i j x z) := by
    rw [← a i p j q n]; refine congrArg u.1 (funext fun k => ?_); simp only [up2, comp, update_apply, Equiv.swap_apply_def]; /-> k : Fin N  ⊢ (if k = j then z.swap.2 else if k = i then z.swap.1 else x k) = if (if k = i then j else if k = j then i else k) = j then z.2 else if (if k = i then j else if k = j then i else k) = i then z.1 else x (if k = i then j else if k = j then i else k) -/ grind
  rw [Submodule.coe_neg, Pi.neg_apply, ee2 n, ee2 n, ← am_sw]; /-> ⊢ (f (x i) * h (x j) * am k g fun z => ↑u (up2 i j x z.swap)) = -(f (x i) * h (x j) * am k g fun z => ↑u (up2 i j x z)) -/ simp [e, am, integral_neg]
lemma An.sq (a : An s u) (f) : EE s f f (EE s f f u) = ip f f • EE s f f u := by
  linear_combination (norm := module) (1/2:ℝ) • a.x f f f f
lemma ip_pos {f : SS} (h : f ≠ 0) : 0 < ip f f := by
  obtain ⟨x,e⟩ := DFunLike.ne_iff.1 h
  --> x : Space;  e : f x ≠ 0 x
  exact integral_pos_of_integrable_nonneg_nonzero (x := x) (f := fun x => f x*f x) (by fun_prop) (has_ip f f).i (fun _ => mul_self_nonneg _) (by simpa using e)
def gm (s : Finset (Fin N)) (u : VV N) : SS →ₗ[ℝ] SS →ₗ[ℝ] ℝ := (EE s).compr₂ ((II u).comp (LinearMap.applyₗ u))
lemma gm_eq (f g) : gm s u f g = II u (EE s f g u) := rfl
lemma gm_c (f g) : gm s u f g = gm s u g f := by rw [gm_eq, II_c, EE_adj, gm_eq]
attribute [irreducible] ee EE II
lemma An.pauli (a : An s u) (n : II u u = 1) (f) : 0 ≤ gm s u f f ∧ gm s u f f ≤ ip f f := by
  by_cases h : f = 0; /-> h : f = 0 -/ simp [h]
  --> h : ¬f = 0
  have p := ip_pos h; have A := II0 (EE s f f u); have B := II0 (ip f f • u-EE s f f u)
  --> p : 0 < (ip f) f;  A : 0 ≤ (II ((((EE s) f) f) u)) ((((EE s) f) f) u)
  --> B : 0 ≤ (II ((ip f) f • u - (((EE s) f) f) u)) ((ip f) f • u - (((EE s) f) f) u)
  simp [EE_adj, a.sq, n, ← gm_eq] at A B
  --> A : 0 ≤ (ip f) f * ((gm s u) f) f;  B : 0 ≤ (ip f) f * ((ip f) f - ((gm s u) f) f)
  constructor <;> nlinarith
lemma cproj (a : An s u) (b : An t u) (n : II u u = 1) (f g) (c : ∀ v, EE t g g (EE s f f v) = EE s f f (EE t g g v)) :
    II u (EE s f f (EE t g g u)) ≤ ip g g*gm s u f f ∧ II u (EE s f f (EE t g g u)) ≤ ip f f*gm t u g g ∧ ip g g*gm s u f f+ip f f*gm t u g g-ip f f*ip g g ≤ II u (EE s f f (EE t g g u)) := by
  by_cases h : f = 0; simp [h]
  --> h : ¬f = 0
  by_cases k : g = 0; /-> k : g = 0 -/ simp [k]
  --> k : ¬g = 0
  have p := mul_pos (ip_pos h) (ip_pos k)
  --> p : 0 < (ip f) f * (ip g) g
  have e : EE s f f (EE s f f (EE t g g u)) = ip f f • EE s f f (EE t g g u) := by simp only [← c, a.sq, map_smul]
  have A (x y z : ℝ) := II0 (EE s f f (EE t g g u)-x•EE s f f u-y•EE t g g u+z•u)
  --> A : ∀ (x y z : ℝ), 0 ≤ (II ((((EE s) f) f) ((((EE t) g) g) u) - x • (((EE s) f) f) u - y • (((EE t) g) g) u + z • u)) ((((EE s) f) f) ((((EE t) g) g) u) - x • (((EE s) f) f) u - y • (((EE t) g) g) u + z • u)
  simp only [map_add, map_sub, map_smul, LinearMap.add_apply, LinearMap.sub_apply, LinearMap.smul_apply, EE_adj, c, a.sq, b.sq, e, n, smul_eq_mul] at A
  simp only [gm_eq]
  --> ⊢ … ≤ (ip g) g * (II u) ((((EE s) f) f) u) ∧ … ≤ (ip f) f * (II u) ((((EE t) g) g) u) ∧ (ip g) g * (II u) ((((EE s) f) f) u) + (ip f) f * (II u) ((((EE t) g) g) u) - (ip f) f * (ip g) g ≤ …
  refine ⟨?_,?_,?_⟩ <;> refine le_of_mul_le_mul_left ?_ p
  --> ⊢ (ip f) f * (ip g) g * … ≤ (ip f) f * (ip g) g * ((ip g) g * (II u) ((((EE s) f) f) u))
  · linear_combination A (ip g g) 0 0
  --> ⊢ (ip f) f * (ip g) g * … ≤ (ip f) f * (ip g) g * ((ip f) f * (II u) ((((EE t) g) g) u))
  · linear_combination A 0 (ip f f) 0
  --> ⊢ (ip f) f * (ip g) g * (… - (ip f) f * (ip g) g) ≤ (ip f) f * (ip g) g * …
  · linear_combination A (ip g g) (ip f f) (ip f f*ip g g)
def GG (s : Finset (Fin N)) (u : VV N) (p q r k : SS) : ℝ := II u (EE s p r (EE s q k u) - ip r q • EE s p k u)
lemma GG_c (p q r k) : GG s u p q r k = GG s u q p k r := by rw [GG, EE_c, GG]
lemma GG_t (p q r k) : GG s u p q r k = GG s u r k p q := by
  rw [GG_c r, GG, GG, II_c]; /-> ⊢ (II ((((EE s) p) r) ((((EE s) q) k) u) - (ip r) q • (((EE s) p) k) u)) u = (II u) ((((EE s) k) q) ((((EE s) r) p) u) - (ip q) r • (((EE s) k) p) u) -/ simp [EE_adj, ip_c r]
lemma An.gx (a : An s u) (p q r k) : GG s u p q r k = -GG s u p q k r := by rw [GG, a.x, map_neg, GG]
def G4 (s : Finset (Fin N)) (u : VV N) (p q r : SS) : SS →ₗ[ℝ] ℝ where
  toFun := GG s u p q r
  map_add' _ _ := by simp [GG]; /-> ⊢ (II u) ((((EE s) p) r) ((((EE s) q) x✝¹) u)) + (II u) ((((EE s) p) r) ((((EE s) q) x✝) u)) - ((ip r) q * (II u) ((((EE s) p) x✝¹) u) + (ip r) q * (II u) ((((EE s) p) x✝) u)) = (II u) ((((EE s) p) r) ((((EE s) q) x✝¹) u)) - (ip r) q * (II u) ((((EE s) p) x✝¹) u) + ((II u) ((((EE s) p) r) ((((EE s) q) x✝) u)) - (ip r) q * (II u) ((((EE s) p) x✝) u)) -/ ring
  map_smul' _ _ := by simp [GG]; /-> ⊢ x✝¹ * (II u) ((((EE s) p) r) ((((EE s) q) x✝) u)) - (ip r) q * (x✝¹ * (II u) ((((EE s) p) x✝) u)) = x✝¹ * ((II u) ((((EE s) p) r) ((((EE s) q) x✝) u)) - (ip r) q * (II u) ((((EE s) p) x✝) u)) -/ ring
lemma G4e (p q r k) : G4 s u p q r k = GG s u p q r k := rfl
lemma An.sh (a : An s u) (p q) (c : ℝ) : GG s u p (q+c•p) p (q+c•p) = GG s u p q p q := by
  have e (f g) : GG s u f g p (q+c•p) = GG s u f g p q := by
    rw [← G4e, map_add, map_smul, G4e, G4e, smul_eq_mul]; /-> ⊢ GG s u f g p q + c * GG s u f g p p = GG s u f g p q -/ linear_combination c/2*a.gx f g p p
  rw [e, GG_t, e]
lemma decomp (p q : SS) : ∃ (g : SS) (c : ℝ), q = g+c•p ∧ ip p g = 0 ∧ ip g p = 0 := by
  by_cases h : p = 0; /-> h : p = 0 -/ exact ⟨q, 0, by simp [h]⟩
  --> h : ¬p = 0
  exact ⟨q-(ip p q/ip p p)•p, ip p q/ip p p, by simp [(ip_pos h).ne', ip_c q p]⟩
lemma An.up (a : An s u) (n : II u u = 1) (p q) (l : ℝ) : GG s u p q p q ≤ ip (q-l•p) (q-l•p)*gm s u p p := by
  obtain ⟨g,c,rfl,o,O⟩ := decomp p q
  --> g : SS;  c : ℝ;  o : (ip p) g = 0;  O : (ip g) p = 0
  --> ⊢ GG s u p (g + c • p) p (g + c • p) ≤ (ip (g + c • p - l • p)) (g + c • p - l • p) * ((gm s u) p) p
  have := (cproj a a n p g fun v => by simpa [o,O] using EE_c (s := s) (u := v) g g p p).1
  --> this : (II u) ((((EE s) p) p) ((((EE s) g) g) u)) ≤ (ip g) g * ((gm s u) p) p
  rw [a.sh]; simp [GG, o, O]
  --> ⊢ (II u) ((((EE s) p) p) ((((EE s) g) g) u)) ≤ ((ip g) g + c * (c * (ip p) p - l * (ip p) p) - l * (c * (ip p) p - l * (ip p) p)) * ((gm s u) p) p
  linear_combination this+mul_nonneg (mul_nonneg (sq_nonneg (c-l)) (ip0 p)) (a.pauli n p).1
lemma An.lo (a : An s u) (n : II u u = 1) (p q) (h : ip p p = 1) : GG s u p q p q ≤ gm s u q q-2*ip p q*gm s u p q+ip p q^2 ∧
    gm s u q q-2*ip p q*gm s u p q+ip p q^2-GG s u p q p q ≤ ip q q*(1-gm s u p p) := by
  obtain ⟨g,c,rfl,o,O⟩ := decomp p q
  --> g : SS;  c : ℝ;  o : (ip p) g = 0;  O : (ip g) p = 0
  --> ⊢ GG s u p (g + c • p) p (g + c • p) ≤ ((gm s u) (g + c • p)) (g + c • p) - 2 * (ip p) (g + c • p) * ((gm s u) p) (g + c • p) + (ip p) (g + c • p) ^ 2 ∧ ((gm s u) (g + c • p)) (g + c • p) - 2 * (ip p) (g + c • p) * ((gm s u) p) (g + c • p) + (ip p) (g + c • p) ^ 2 - GG s u p (g + c • p) p (g + c • p) ≤ (ip (g + c • p)) (g + c • p) * (1 - ((gm s u) p) p)
  obtain ⟨-,A,B⟩ := cproj a a n p g fun v => by simpa [o,O] using EE_c (s := s) (u := v) g g p p
  --> A : (II u) ((((EE s) p) p) ((((EE s) g) g) u)) ≤ (ip p) p * ((gm s u) g) g
  --> B : (ip g) g * ((gm s u) p) p + (ip p) p * ((gm s u) g) g - (ip p) p * (ip g) g ≤ (II u) ((((EE s) p) p) ((((EE s) g) g) u))
  have C := (a.pauli n p).2
  --> C : ((gm s u) p) p ≤ (ip p) p
  rw [h] at A B C
  --> A : (II u) ((((EE s) p) p) ((((EE s) g) g) u)) ≤ 1 * ((gm s u) g) g
  --> B : (ip g) g * ((gm s u) p) p + 1 * ((gm s u) g) g - 1 * (ip g) g ≤ (II u) ((((EE s) p) p) ((((EE s) g) g) u))
  --> C : ((gm s u) p) p ≤ 1
  rw [a.sh]; simp [GG, o, O, h, gm_c g p]
  --> ⊢ (II u) ((((EE s) p) p) ((((EE s) g) g) u)) ≤ ((gm s u) g) g + c * ((gm s u) p) g + c * (((gm s u) p) g + c * ((gm s u) p) p) - 2 * c * (((gm s u) p) g + c * ((gm s u) p) p) + c ^ 2 ∧ ((gm s u) g) g + c * ((gm s u) p) g + c * (((gm s u) p) g + c * ((gm s u) p) p) - 2 * c * (((gm s u) p) g + c * ((gm s u) p) p) + c ^ 2 ≤ ((ip g) g + c * c) * (1 - ((gm s u) p) p) + (II u) ((((EE s) p) p) ((((EE s) g) g) u))
  exact ⟨by linear_combination A+c^2*C, by linear_combination B⟩
lemma EE_u (s : Finset (Fin N)) : EE univ = EE s+EE sᶜ := by unfold EE; /-> ⊢ ∑ i, ee i = ∑ i ∈ s, ee i + ∑ i ∈ sᶜ, ee i -/ rw [sum_add_sum_compl]
lemma gm_u (s : Finset (Fin N)) (f g) : gm univ u f g = gm s u f g+gm sᶜ u f g := by simp [gm_eq, EE_u s]
lemma GG_u (s : Finset (Fin N)) (p q r k) : GG univ u p q r k = GG s u p q r k+GG sᶜ u p q r k+II u (EE s p r (EE sᶜ q k u))+II u (EE sᶜ p r (EE s q k u)) := by
  simp [GG, EE_u s]; ring
structure Fm (s : Finset (Fin N)) (u : VV N) : Prop where
  a : An s u
  b : An sᶜ u
  n : II u u = 1
local notation "γ" => gm univ u
local notation "ΓΓ" => GG univ u
lemma Fm.pauli (F : Fm s u) (f) : γ f f ≤ 2*ip f f := by rw [gm_u s]; /-> ⊢ ((gm s u) f) f + ((gm sᶜ u) f) f ≤ 2 * (ip f) f -/ linarith [(F.a.pauli F.n f).2, (F.b.pauli F.n f).2]
lemma Fm.up (F : Fm s u) (p q) (l : ℝ) : ΓΓ p q p q ≤ (ip q q+ip (q-l•p) (q-l•p))*γ p p := by
  rw [GG_u s, gm_u s]
  --> ⊢ GG s u p q p q + GG sᶜ u p q p q + (II u) ((((EE s) p) p) ((((EE sᶜ) q) q) u)) + (II u) ((((EE sᶜ) p) p) ((((EE s) q) q) u)) ≤ … * (((gm s u) p) p + ((gm sᶜ u) p) p)
  linear_combination F.a.up F.n p q l+F.b.up F.n p q l+(cproj F.a F.b F.n p q fun _ => EE_d disjoint_compl_left _ _ _ _).1+(cproj F.b F.a F.n p q fun _ => EE_d disjoint_compl_right _ _ _ _).1
lemma EE_s (f g h : SS) : EE s (f-g) h u = EE s f h u-EE s g h u := by
  rw [eq_sub_iff_add_eq, ← LinearMap.add_apply, ← LinearMap.add_apply, ← map_add, sub_add_cancel]
macro "lin" : tactic => `(tactic| simp only [EE_s, map_add, map_sub, map_smul, LinearMap.add_apply, LinearMap.sub_apply, LinearMap.smul_apply, smul_eq_mul] at *)
lemma Fm.J (F : Fm s u) (p a v) (h : ip p p = 1) {τ : ℝ} (t0 : 0 < τ) :
    2*γ a v-ip p a*γ p v-ip p v*γ p a+2*ip p a*ip p v-ip (a+τ•v) (a+τ•v)/(2*τ)*(2-γ p p) ≤ ΓΓ p v p a := by
  have H (q) : ΓΓ p q p q ≤ 2*γ q q-2*ip p q*γ p q+2*ip p q^2 ∧ 2*γ q q-2*ip p q*γ p q+2*ip p q^2-ΓΓ p q p q ≤ 2*ip q q*(2-γ p p) := by
    have A := (cproj F.a F.b F.n p q fun _ => EE_d disjoint_compl_left _ _ _ _).2
    --> A : (II u) ((((EE s) p) p) ((((EE sᶜ) q) q) u)) ≤ (ip p) p * ((gm sᶜ u) q) q ∧ (ip q) q * ((gm s u) p) p + (ip p) p * ((gm sᶜ u) q) q - (ip p) p * (ip q) q ≤ (II u) ((((EE s) p) p) ((((EE sᶜ) q) q) u))
    have B := (cproj F.b F.a F.n p q fun _ => EE_d disjoint_compl_right _ _ _ _).2
    --> B : (II u) ((((EE sᶜ) p) p) ((((EE s) q) q) u)) ≤ (ip p) p * ((gm s u) q) q ∧ (ip q) q * ((gm sᶜ u) p) p + (ip p) p * ((gm s u) q) q - (ip p) p * (ip q) q ≤ (II u) ((((EE sᶜ) p) p) ((((EE s) q) q) u))
    have C := F.a.lo F.n p q h; have D := F.b.lo F.n p q h
    --> C : GG s u p q p q ≤ ((gm s u) q) q - 2 * (ip p) q * ((gm s u) p) q + (ip p) q ^ 2 ∧ ((gm s u) q) q - 2 * (ip p) q * ((gm s u) p) q + (ip p) q ^ 2 - GG s u p q p q ≤ (ip q) q * (1 - ((gm s u) p) p)
    --> D : GG sᶜ u p q p q ≤ ((gm sᶜ u) q) q - 2 * (ip p) q * ((gm sᶜ u) p) q + (ip p) q ^ 2 ∧ ((gm sᶜ u) q) q - 2 * (ip p) q * ((gm sᶜ u) p) q + (ip p) q ^ 2 - GG sᶜ u p q p q ≤ (ip q) q * (1 - ((gm sᶜ u) p) p)
    rw [h] at A B; simp only [GG_u s, gm_u s]
    --> A : … ≤ 1 * ((gm sᶜ u) q) q ∧ (ip q) q * ((gm s u) p) p + 1 * ((gm sᶜ u) q) q - 1 * (ip q) q ≤ …
    --> B : … ≤ 1 * ((gm s u) q) q ∧ (ip q) q * ((gm sᶜ u) p) p + 1 * ((gm s u) q) q - 1 * (ip q) q ≤ …
    --> ⊢ (long)
    exact ⟨by linear_combination A.1+B.1+C.1+D.1, by linear_combination A.2+B.2+C.2+D.2⟩
  have A := (H (a-τ•v)).1; have B := (H (a+τ•v)).2; have C := GG_t (s := univ) (u := u) p a p v; have D := gm_c (s := univ) (u := u) a v
  --> A : ΓΓ p (a - τ • v) p (a - τ • v) ≤ 2 * (γ (a - τ • v)) (a - τ • v) - 2 * (ip p) (a - τ • v) * (γ p) (a - τ • v) + 2 * (ip p) (a - τ • v) ^ 2
  --> B : 2 * (γ (a + τ • v)) (a + τ • v) - 2 * (ip p) (a + τ • v) * (γ p) (a + τ • v) + 2 * (ip p) (a + τ • v) ^ 2 - ΓΓ p (a + τ • v) p (a + τ • v) ≤ 2 * (ip (a + τ • v)) (a + τ • v) * (2 - (γ p) p)
  --> C : ΓΓ p a p v = ΓΓ p v p a;  D : (γ a) v = (γ v) a
  clear H; unfold GG at *; lin
  --> C : (II u) ((((EE univ) p) p) ((((EE univ) a) v) u)) - (ip p) a * (II u) ((((EE univ) p) v) u) = (II u) ((((EE univ) p) p) ((((EE univ) v) a) u)) - (ip p) v * (II u) ((((EE univ) p) a) u)
  --> ⊢ … - ((ip a) a + τ * (ip v) a + τ * ((ip a) v + τ * (ip v) v)) / (2 * τ) * (2 - (γ p) p) ≤ (II u) ((((EE univ) p) p) ((((EE univ) v) a) u)) - (ip p) v * (II u) ((((EE univ) p) a) u)
  linear_combination (norm := (apply le_of_eq; field_simp; ring)) 1/(4*τ)*(A+B)+C/2+D
lemma Fm.X (F : Fm s u) (p a v) (h : ip p p = 1) {τ : ℝ} (t0 : 0 < τ) :
    -γ a v+2*ip p a*γ p v+2*ip p v*γ p a-4*ip p a*ip p v-ip (a-τ•v) (a-τ•v)/(2*τ)*(2-γ p p) ≤ ΓΓ v p p a := by
  have Z (s q) (c : ℝ) : II (EE s p q u-c•u) (EE s p q u-c•u) = GG s u q p p q+gm s u q q-2*c*gm s u p q+c^2 := by
    simp [GG, EE_adj, F.n, h, ← gm_eq, gm_c q p]; /-> ⊢ (II u) ((((EE s) q) p) ((((EE s) p) q) u)) - c * ((gm s u) p) q - c * (((gm s u) p) q - c) = (II u) ((((EE s) q) p) ((((EE s) p) q) u)) - 2 * c * ((gm s u) p) q + c ^ 2 -/ ring
  have H (q) : II (EE univ p q u-(2*ip p q)•u) (EE univ p q u-(2*ip p q)•u) ≤ 2*ip q q*(2-γ p p) := by
    have A := Z s q (ip p q); have B := Z sᶜ q (ip p q)
    --> A : (II ((((EE s) p) q) u - (ip p) q • u)) ((((EE s) p) q) u - (ip p) q • u) = GG s u q p p q + ((gm s u) q) q - 2 * (ip p) q * ((gm s u) p) q + (ip p) q ^ 2
    --> B : (II ((((EE sᶜ) p) q) u - (ip p) q • u)) ((((EE sᶜ) p) q) u - (ip p) q • u) = GG sᶜ u q p p q + ((gm sᶜ u) q) q - 2 * (ip p) q * ((gm sᶜ u) p) q + (ip p) q ^ 2
    rw [GG_c] at A B; rw [F.a.gx] at A; rw [F.b.gx] at B
    --> A : … = -GG s u p q p q + ((gm s u) q) q - 2 * (ip p) q * ((gm s u) p) q + (ip p) q ^ 2
    --> B : … = -GG sᶜ u p q p q + ((gm sᶜ u) q) q - 2 * (ip p) q * ((gm sᶜ u) p) q + (ip p) q ^ 2
    have := II0 (EE s p q u-EE sᶜ p q u)
    --> this : 0 ≤ (II ((((EE s) p) q) u - (((EE sᶜ) p) q) u)) ((((EE s) p) q) u - (((EE sᶜ) p) q) u)
    rw [gm_u s, EE_u s]; clear Z; lin
    --> A : (II ((((EE s) p) q) u)) ((((EE s) p) q) u) - (ip p) q * (II u) ((((EE s) p) q) u) - (ip p) q * ((II ((((EE s) p) q) u)) u - (ip p) q * (II u) u) = …
    --> B : (II ((((EE sᶜ) p) q) u)) ((((EE sᶜ) p) q) u) - (ip p) q * (II u) ((((EE sᶜ) p) q) u) - (ip p) q * ((II ((((EE sᶜ) p) q) u)) u - (ip p) q * (II u) u) = …
    --> this : 0 ≤ (II ((((EE s) p) q) u)) ((((EE s) p) q) u) - (II ((((EE sᶜ) p) q) u)) ((((EE s) p) q) u) - ((II ((((EE s) p) q) u)) ((((EE sᶜ) p) q) u) - (II ((((EE sᶜ) p) q) u)) ((((EE sᶜ) p) q) u))
    --> ⊢ (long)
    linear_combination this+2*(A+B+(F.a.lo F.n p q h).2+(F.b.lo F.n p q h).2)
  have A := H (a-τ•v); have B := II0 (EE univ p (a+τ•v) u-(2*ip p (a+τ•v))•u)
  --> A : (II ((((EE univ) p) (a - τ • v)) u - (2 * (ip p) (a - τ • v)) • u)) ((((EE univ) p) (a - τ • v)) u - (2 * (ip p) (a - τ • v)) • u) ≤ 2 * (ip (a - τ • v)) (a - τ • v) * (2 - (γ p) p)
  --> B : 0 ≤ (II ((((EE univ) p) (a + τ • v)) u - (2 * (ip p) (a + τ • v)) • u)) ((((EE univ) p) (a + τ • v)) u - (2 * (ip p) (a + τ • v)) • u)
  rw [Z] at A B
  --> A : ΓΓ (a - τ • v) p p (a - τ • v) + (γ (a - τ • v)) (a - τ • v) - 2 * (2 * (ip p) (a - τ • v)) * (γ p) (a - τ • v) + (2 * (ip p) (a - τ • v)) ^ 2 ≤ …
  --> B : 0 ≤ ΓΓ (a + τ • v) p p (a + τ • v) + (γ (a + τ • v)) (a + τ • v) - 2 * (2 * (ip p) (a + τ • v)) * (γ p) (a + τ • v) + (2 * (ip p) (a + τ • v)) ^ 2
  have C := (GG_t (s := univ) (u := u) a p p v).trans (GG_c _ _ _ _); have D := gm_c (s := univ) (u := u) a v
  --> C : ΓΓ a p p v = ΓΓ v p p a;  D : (γ a) v = (γ v) a
  clear H Z; unfold GG at *; lin
  --> C : (II u) ((((EE univ) a) p) ((((EE univ) p) v) u)) - (ip p) p * (II u) ((((EE univ) a) v) u) = (II u) ((((EE univ) v) p) ((((EE univ) p) a) u)) - (ip p) p * (II u) ((((EE univ) v) a) u)
  --> ⊢ … - ((ip a) a - τ * (ip v) a - τ * ((ip a) v - τ * (ip v) v)) / (2 * τ) * (2 - (γ p) p) ≤ (II u) ((((EE univ) v) p) ((((EE univ) p) a) u)) - (ip p) p * (II u) ((((EE univ) v) a) u)
  linear_combination (norm := (apply le_of_eq; field_simp; ring)) 1/(4*τ)*(A+B)+C/2-D/2

def Rp {U ι : Type} [Fintype ι] (K : ι → XX N → ℝ) (S : ι → XX N → U) (G : U → ℝ) (c : ℝ) := Has (fun x => ∑ i, |K i x| *G (S i x)) c
section
variable {U ι : Type} [Fintype ι] {K : ι → XX N → ℝ} {S : ι → XX N → U} {G H : U → ℝ} {a b : ℝ}
lemma Rp.add (h : Rp K S G a) (k : Rp K S H b) : Rp K S (fun u => G u+H u) (a+b) := by simpa only [Rp, mul_add, sum_add_distrib] using HasM.add h k
lemma Rp.sub (h : Rp K S G a) (k : Rp K S H b) : Rp K S (fun u => G u-H u) (a-b) := by simpa only [Rp, mul_sub, sum_sub_distrib] using HasM.sub h k
lemma Rp.mul (h : Rp K S G a) (c : ℝ) : Rp K S (fun u => c*G u) (c*a) := by simpa only [Rp, mul_sum, mul_left_comm c] using HasM.mul h c
lemma Rp.rs (n : ℕ) {G : ℕ → U → ℝ} {a : ℕ → ℝ} (h : ∀ i, Rp K S (G i) (a i)) : Rp K S (fun u => ∑ i ∈ range n, G i u) (∑ i ∈ range n, a i) :=
  (HasM.rs n fun i _ => h i).cg (fun x => by simp only [mul_sum]; exact sum_comm) rfl
lemma Rp.le (h : Rp K S G a) (k : Rp K S H b) (e : ∀ i x, G (S i x) ≤ H (S i x)) : a ≤ b := HasM.le h k fun x => by gcongr; /-> i : ι;  a✝ : i ∈ univ  ⊢ G (S i x) ≤ H (S i x) -/ exact e _ _
end
lemma absk (x) : |k0 x| = k0 x := abs_of_nonneg (nn0 _ _ _)
abbrev Pr (N : ℕ) := {p : Fin N × Fin N // p.1 ≠ p.2}
lemma sumPr (f : Fin N → Fin N → ℝ) : ∑ p : Pr N, f p.1.1 p.1.2 = ∑ i, ∑ j, if i = j then 0 else f i j := by
  rw [← sum_subtype (univ.filter fun p : Fin N × Fin N => p.1 ≠ p.2) (by simp) fun p => f p.1 p.2, sum_filter, Fintype.sum_prod_type]; /-> ⊢ (∑ x, ∑ y, if (x, y).1 ≠ (x, y).2 then f (x, y).1 (x, y).2 else 0) = ∑ i, ∑ j, if i = j then 0 else f i j -/ simp
abbrev R2 (u : VV N) := Rp (fun (p : Pr N) x => k0 (x p.1.1)*k0 (x p.1.2)) (fun p x z => u.1 (up2 p.1.1 p.1.2 x z))
lemma r2G (u : VV N) (p q r k) : R2 u (fun w => am p q w*am r k w) (GG univ u p q r k) := by
  refine (HasM.sum univ fun (a : Pr N) _ => sl2 a.2 (has_II u (ee a.1.1 p r (ee a.1.2 q k u)))).cg (fun x => sum_congr rfl fun a _ => ?_) ?_
  --> x : XX N;  a : Pr N;  x✝ : a ∈ univ
  --> ⊢ |(fun p x => k0 (x (↑p).1) * k0 (x (↑p).2)) a x| * (fun w => am p q w * am r k w) ((fun p x z => ↑u (up2 (↑p).1 (↑p).2 x z)) a x) = k0 (x (↑a).1) * k0 (x (↑a).2) * ∫ (y : Space × Space), ↑u (up2 (↑a).1 (↑a).2 x y) * ↑((((ee (↑a).1) p) r) ((((ee (↑a).2) q) k) u)) (up2 (↑a).1 (↑a).2 x y)
  · simp only [abs_mul, absk, ee2 a.2, up2i a.2, up2j, up2u]; congr 1
    --> ⊢ ((am p q fun z => ↑u (up2 (↑a).1 (↑a).2 x z)) * am r k fun z => ↑u (up2 (↑a).1 (↑a).2 x z)) = ∫ (y : Space × Space), ↑u (up2 (↑a).1 (↑a).2 x y) * (p y.1 * q y.2 * am r k fun z => ↑u (up2 (↑a).1 (↑a).2 x z))
    rw [am, ← integral_mul_const]; congr 1; ext z; /-> z : Space × Space  ⊢ (p z.1 * q z.2 * ↑u (up2 (↑a).1 (↑a).2 x z) * …) = ↑u (up2 (↑a).1 (↑a).2 x z) * (p z.1 * q z.2 * …) -/ ring
  --> ⊢ ΓΓ p q r k = ∑ i, (II u) ((((ee (↑i).1) p) r) ((((ee (↑i).2) q) k) u))
  · rw [sumPr fun i j => II u (ee i p r (ee j q k u)), GG, EE2]; /-> ⊢ (II u) (((ip r) q • (((EE univ) p) k) u + ∑ i, ∑ j, if i = j then 0 else (((ee i) p) r) ((((ee j) q) k) u)) - (ip r) q • (((EE univ) p) k) u) = ∑ i, ∑ j, if i = j then 0 else (II u) ((((ee i) p) r) ((((ee j) q) k) u)) -/ simp [apply_ite (II u)]
lemma r2W (u : VV N) (w : Space × Space → ℝ) (h : ∀ i j : Fin N, i ≠ j → Integrable fun x : XX N => u.1 x*u.1 x*w (x i,x j)) :
    ∃ c, R2 u (fun f => ∫ z, f z*f z*w z) c ∧ Has (fun x : XX N => u.1 x*u.1 x*∑ i, ∑ j, if i = j then 0 else w (x i,x j)) c :=
  ⟨_, (HasM.sum univ fun (a : Pr N) _ => sl2 a.2 (h _ _ a.2).has).cg (fun x => sum_congr rfl fun a _ => by simp only [abs_mul, absk, up2i a.2, up2j]) rfl,
    (HasM.sum univ fun (a : Pr N) _ => (h _ _ a.2).has).cg (fun x => by rw [← sumPr, mul_sum]) rfl⟩
lemma GG_cs (p q r k) (c : ℝ) : -(ΓΓ p q p q+c^2*ΓΓ r k r k) ≤ 2*c*ΓΓ r k p q := by
  linear_combination (((r2G u p q p q).add ((r2G u r k r k).mul (c^2))).mul (-1)).le ((r2G u r k p q).mul (2*c)) fun i x => by
    --> i : Pr N;  x : XX N
    --> ⊢ -1 * (((am p q fun z => ↑u (up2 (↑i).1 (↑i).2 x z)) * am p q fun z => ↑u (up2 (↑i).1 (↑i).2 x z)) + c ^ 2 * ((am r k fun z => ↑u (up2 (↑i).1 (↑i).2 x z)) * am r k fun z => ↑u (up2 (↑i).1 (↑i).2 x z))) ≤ 2 * c * ((am r k fun z => ↑u (up2 (↑i).1 (↑i).2 x z)) * am p q fun z => ↑u (up2 (↑i).1 (↑i).2 x z))
    generalize am p q _ = a; generalize am r k _ = b; /-> a b : ℝ  ⊢ -1 * (a * a + c ^ 2 * (b * b)) ≤ 2 * c * (b * a) -/ linarith [sq_nonneg (a+c*b)]
end nbody

section
variable {N : ℕ} {ψ : XX N → ℝ}
def pD (i : Fin N) (k : Fin 3) (ψ : XX N → ℝ) (x : XX N) := fderiv ℝ ψ x (Pi.single i (ek k))
lemma kin_eq (x) : kinetic (fun _ => 1) ψ x = ∑ i, 1/2*∑ k, pD i k ψ x*pD i k ψ x := by
  simp only [kinetic, mul_sum, pD, ek]; /-> ⊢ ∑ x_1, ∑ x_2, (fderiv ℝ ψ x) (Pi.single x_1 (EuclideanSpace.single x_2 1)) ^ 2 / (2 * 1) = ∑ i, ∑ i_1, 1 / 2 * ((fderiv ℝ ψ x) (Pi.single i (EuclideanSpace.single i_1 1)) * (fderiv ℝ ψ x) (Pi.single i (EuclideanSpace.single i_1 1))) -/ exact sum_congr rfl fun _ _ => sum_congr rfl fun _ _ => by ring
lemma pD_dk (h : ContDiff ℝ (⊤:ℕ∞) ψ) (i k x) : Dk k (fun y => ψ (update x i y)) (fun y => pD i k ψ (update x i y)) := fun y => by
  --> ⊢ HasDerivAt (fun t => (fun y => ψ (update x i y)) (y + t • ek k)) ((fun y => pD i k ψ (update x i y)) y) 0
  refine HasDerivAt.congr_of_eventuallyEq ((h.differentiable (by simp) _).hasFDerivAt.hasLineDerivAt _) (.of_forall fun t => congrArg ψ (funext fun j => ?_))
  --> t : ℝ;  j : Fin N  ⊢ update x i (y + t • ek k) j = (update x i y + t • Pi.single i (ek k)) j
  by_cases e : j = i <;> simp [e]
lemma pD_c (h : ContDiff ℝ (⊤:ℕ∞) ψ) (i k) : Continuous (pD i k ψ) := (h.continuous_fderiv (by simp)).clm_apply continuous_const
lemma cbi (h : Continuous ψ) (c : HasCompactSupport ψ) : BI ψ := ⟨h.measurable, h.integrable_of_hasCompactSupport c, c.exists_bound_of_continuous h⟩
lemma pD_bi (h : ContDiff ℝ (⊤:ℕ∞) ψ) (c : HasCompactSupport ψ) (i k) : BI (pD i k ψ) := cbi (pD_c h i k) (c.fderiv_apply ℝ _)
lemma dct {f : XX N → ℝ} {g : ℝ → XX N → ℝ} (c : Continuous (uncurry g)) (C : ℝ) (b : ∀ t x, |g t x| ≤ C) (i : Integrable f) :
    Continuous (fun t => ∫ x, g t x*f x) ∧ ∀ t, Has (fun x => g t x*f x) (∫ x, g t x*f x) := by
  have I (t) := i.bdd_mul (c.uncurry_left t).aestronglyMeasurable (.of_forall (b t))
  --> I : ∀ (t : ℝ), Integrable (fun x => g t x * f x) volume
  exact ⟨continuous_of_dominated (fun t => (I t).1) (fun t => .of_forall fun x => by rw [norm_mul]; exact mul_le_mul_of_nonneg_right (b t x) (norm_nonneg _)) (i.norm.const_mul C) (.of_forall fun x => (c.uncurry_right x).mul continuous_const), fun t => (I t).has⟩
lemma cutoff {up nu} {q n e : ℝ} (H : ∀ ψ, (molecule N up nu).IsState ψ → q ≤ (molecule N up nu).energy ψ) (h : ContDiff ℝ (⊤:ℕ∞) ψ) (P : Pauli up ψ)
    (hn : Has (fun x => ψ x*ψ x) n) (n0 : 0 < n) (hd : ∀ i k, Integrable fun x => pD i k ψ x*pD i k ψ x)
    (he : Has (fun x => kinetic (fun _ => 1) ψ x+(molecule N up nu).potential x*ψ x^2) e) : q ≤ e/n := by
  let b : ContDiffBump (0:Space) := ⟨1,2,by norm_num,by norm_num⟩
  obtain ⟨B,Bd,Bc,B0,Bs⟩ : ∃ B : XX N → ℝ, ContDiff ℝ (⊤:ℕ∞) B ∧ HasCompactSupport B ∧ B 0 = 1 ∧ ∀ x (σ : Equiv.Perm (Fin N)), B (x ∘ σ) = B x := by
    refine ⟨fun x => ∏ i, b (x i), contDiff_prod fun i _ => b.contDiff.comp (by fun_prop), .intro (isCompact_univ_pi fun _ => b.hasCompactSupport) fun x m => ?_, ?_, fun x σ => Equiv.prod_comp σ fun i => b (x i)⟩
    --> x : XX N;  m : x ∉ Set.univ.pi fun x => tsupport ↑b  ⊢ ∏ i, ↑b (x i) = 0
    · simp only [Set.mem_univ_pi, not_forall] at m; obtain ⟨i,m⟩ := m; /-> i : Fin N;  m : x i ∉ tsupport ↑b -/ exact prod_eq_zero (mem_univ i) (image_eq_zero_of_notMem_tsupport m)
    --> ⊢ (fun x => ∏ i, ↑b (x i)) 0 = 1
    · simp [b.one_of_mem_closedBall (x := 0) (by simp [b])]
  have D {f g k : XX N → ℝ} (c : Continuous g) (d : Continuous k) (a : BI g) (b : BI k) (i : Integrable f) :=
    dct (g := fun t x => g (t•x)*k (t•x)) (by fun_prop) _ (fun t x => (a.mul b).b.choose_spec _) i
  --> D : ∀ {f g k : XX N → ℝ}, Continuous g → Continuous k → BI g → BI k → Integrable f volume → (Continuous fun t => ∫ (x : XX N), g (t • x) * k (t • x) * f x) ∧ ∀ (t : ℝ), Has (fun x => g (t • x) * k (t • x) * f x) (∫ (x : XX N), g (t • x) * k (t • x) * f x)
  have c := Bd.continuous; have bi := cbi c Bc
  --> c : Continuous B;  bi : BI B
  have A1 := D c c bi bi hn.i; have A2 := D c c bi bi he.i
  --> A1 : (Continuous fun t => ∫ (x : XX N), B (t • x) * B (t • x) * (ψ x * ψ x)) ∧ ∀ (t : ℝ), Has (fun x => B (t • x) * B (t • x) * (ψ x * ψ x)) (∫ (x : XX N), B (t • x) * B (t • x) * (ψ x * ψ x))
  --> A2 : (Continuous fun t => ∫ (x : XX N), B (t • x) * B (t • x) * (kinetic (fun x => 1) ψ x + (molecule N up nu).potential x * ψ x ^ 2)) ∧ ∀ (t : ℝ), Has (fun x => B (t • x) * B (t • x) * (kinetic (fun x => 1) ψ x + (molecule N up nu).potential x * ψ x ^ 2)) (∫ (x : XX N), B (t • x) * B (t • x) * (kinetic (fun x => 1) ψ x + (molecule N up nu).potential x * ψ x ^ 2))
  have A3 (i k) := D (pD_c Bd i k) (pD_c Bd i k) (pD_bi Bd Bc i k) (pD_bi Bd Bc i k) hn.i
  --> A3 : ∀ (i : Fin N) (k : Fin 3), (Continuous fun t => ∫ (x : XX N), pD i k B (t • x) * pD i k B (t • x) * (ψ x * ψ x)) ∧ ∀ (t : ℝ), Has (fun x => pD i k B (t • x) * pD i k B (t • x) * (ψ x * ψ x)) (∫ (x : XX N), pD i k B (t • x) * pD i k B (t • x) * (ψ x * ψ x))
  have A4 (i k) := D (f := fun x => ψ x*pD i k ψ x) c (pD_c Bd i k) bi (pD_bi Bd Bc i k) ((hn.i.add (hd i k)).mono' (h.continuous.mul (pD_c h i k)).aestronglyMeasurable (.of_forall fun x => by
    --> i : Fin N;  k : Fin 3;  x : XX N
    --> ⊢ ‖ψ x * pD i k ψ x‖ ≤ ((fun x => ψ x * ψ x) + fun x => pD i k ψ x * pD i k ψ x) x
    simp only [norm_eq_abs, abs_le, Pi.add_apply]; /-> ⊢ -(ψ x * ψ x + pD i k ψ x * pD i k ψ x) ≤ ψ x * pD i k ψ x ∧ ψ x * pD i k ψ x ≤ ψ x * ψ x + pD i k ψ x * pD i k ψ x -/ constructor <;> nlinarith [sq_nonneg (ψ x+pD i k ψ x), sq_nonneg (ψ x-pD i k ψ x)]))
  --> A4 : ∀ (i : Fin N) (k : Fin 3), (Continuous fun t => ∫ (x : XX N), B (t • x) * pD i k B (t • x) * (ψ x * pD i k ψ x)) ∧ ∀ (t : ℝ), Has (fun x => B (t • x) * pD i k B (t • x) * (ψ x * pD i k ψ x)) (∫ (x : XX N), B (t • x) * pD i k B (t • x) * (ψ x * pD i k ψ x))
  have l1 := A1.1.tendsto' 0 n (by simp [B0, hn.e])
  --> l1 : Filter.Tendsto (fun t => ∫ (x : XX N), B (t • x) * B (t • x) * (ψ x * ψ x)) (nhds 0) (nhds n)
  have l2 := (A2.1.fun_add (continuous_finset_sum univ fun i _ => continuous_finset_sum univ fun k _ => (((continuous_pow 2).div_const 2).fun_mul (A3 i k).1).fun_add (continuous_id'.fun_mul (A4 i k).1))).tendsto' 0 e (by simp [B0, he.e])
  --> l2 : Filter.Tendsto (fun i => (∫ (x : XX N), B (i • x) * B (i • x) * (kinetic (fun x => 1) ψ x + (molecule N up nu).potential x * ψ x ^ 2)) + ∑ i_1, ∑ i_2, ((i ^ 2 / 2 * ∫ (x : XX N), pD i_1 i_2 B (i • x) * pD i_1 i_2 B (i • x) * (ψ x * ψ x)) + i * ∫ (x : XX N), B (i • x) * pD i_1 i_2 B (i • x) * (ψ x * pD i_1 i_2 ψ x))) (nhds 0) (nhds e)
  refine ge_of_tendsto ((l2.div l1 n0.ne').mono_left (nhdsWithin_le_nhds (s := {0}ᶜ))) ?_
  --> ⊢ ∀ᶠ (c : ℝ) in nhdsWithin 0 {0}ᶜ, q ≤ ((fun i => (∫ (x : XX N), B (i • x) * B (i • x) * (kinetic (fun x => 1) ψ x + (molecule N up nu).potential x * ψ x ^ 2)) + ∑ i_1, ∑ i_2, ((i ^ 2 / 2 * ∫ (x : XX N), pD i_1 i_2 B (i • x) * pD i_1 i_2 B (i • x) * (ψ x * ψ x)) + i * ∫ (x : XX N), B (i • x) * pD i_1 i_2 B (i • x) * (ψ x * pD i_1 i_2 ψ x))) / fun t => ∫ (x : XX N), B (t • x) * B (t • x) * (ψ x * ψ x)) c
  filter_upwards [self_mem_nhdsWithin, (l1.eventually (lt_mem_nhds n0)).filter_mono nhdsWithin_le_nhds] with t t0 p
  --> t : ℝ;  t0 : t ∈ {0}ᶜ;  p : 0 < ∫ (x : XX N), B (t • x) * B (t • x) * (ψ x * ψ x)
  --> ⊢ q ≤ ((fun i => (∫ (x : XX N), B (i • x) * B (i • x) * (kinetic (fun x => 1) ψ x + (molecule N up nu).potential x * ψ x ^ 2)) + ∑ i_1, ∑ i_2, ((i ^ 2 / 2 * ∫ (x : XX N), pD i_1 i_2 B (i • x) * pD i_1 i_2 B (i • x) * (ψ x * ψ x)) + i * ∫ (x : XX N), B (i • x) * pD i_1 i_2 B (i • x) * (ψ x * pD i_1 i_2 ψ x))) / fun t => ∫ (x : XX N), B (t • x) * B (t • x) * (ψ x * ψ x)) t
  obtain ⟨a,ha⟩ : ∃ a : ℝ, a^2 = (∫ x, B (t•x)*B (t•x)*(ψ x*ψ x))⁻¹ := ⟨_, sq_sqrt (inv_pos.2 p).le⟩
  refine (H (fun x => a*(B (t•x)*ψ x)) ⟨by fun_prop, ((Bc.comp_smul t0).mul_right (f' := ψ)).mul_left (f := fun _ => a), fun i j u v x => ?_, (((A1.2 t).mul (a^2)).cg (fun x => by ring) (by rw [ha, inv_mul_cancel₀ p.ne'])).e⟩).trans_eq ?_
  --> i j : Fin N;  u : i ≠ j;  v : ↑i < up ↔ ↑j < up;  x : Fin N → Space
  --> ⊢ (fun x => a * (B (t • x) * ψ x)) (x ∘ ⇑(Equiv.swap i j)) = -(fun x => a * (B (t • x) * ψ x)) x
  · change a*(B ((t•x) ∘ Equiv.swap i j)*_) = _; rw [Bs, P i j u v]; /-> ⊢ a * (B (t • x) * -ψ x) = -(fun x => a * (B (t • x) * ψ x)) x -/ ring
  --> ⊢ ((molecule N up nu).energy fun x => a * (B (t • x) * ψ x)) = …
  refine ((((A2.2 t).add (HasM.sum univ fun i _ => HasM.sum univ fun k _ => (((A3 i k).2 t).mul (t^2/2)).add (((A4 i k).2 t).mul t))).mul (a^2)).cg (fun x => ?_) (by rw [ha]; exact div_eq_inv_mul _ _)).e
  --> x : XX N
  --> ⊢ kinetic (molecule N up nu).mass (fun x => a * (B (t • x) * ψ x)) x + (molecule N up nu).potential x * (fun x => a * (B (t • x) * ψ x)) x ^ 2 = a ^ 2 * (B (t • x) * B (t • x) * … + ∑ i, ∑ i_1, (t ^ 2 / 2 * (pD i i_1 B (t • x) * pD i i_1 B (t • x) * (ψ x * ψ x)) + t * (B (t • x) * pD i i_1 B (t • x) * (ψ x * pD i i_1 ψ x))))
  have d (i k) : pD i k (fun x => a*(B (t•x)*ψ x)) x = a*(B (t•x)*pD i k ψ x+ψ x*(t*pD i k B (t•x))) := by
    have : HasFDerivAt (fun x => a*(B (t•x)*ψ x)) _ x := (((Bd.differentiable (by simp) _).hasFDerivAt.comp x ((hasFDerivAt_id x).const_smul t)).mul (h.differentiable (by simp) x).hasFDerivAt).const_mul a
    --> this : HasFDerivAt (fun x => a * (B (t • x) * ψ x)) (a • ((B ∘ (t • id)) x • fderiv ℝ ψ x + ψ x • fderiv ℝ B ((t • id) x) ∘SL (t • ContinuousLinearMap.id ℝ (XX N)))) x
    rw [pD, this.fderiv]; simp [pD]
    --> ⊢ a * (B (t • x) * (fderiv ℝ ψ x) (Pi.single i (ek k))) + a * (ψ x * (t * (fderiv ℝ B (t • x)) (Pi.single i (ek k)))) = a * (B (t • x) * (fderiv ℝ ψ x) (Pi.single i (ek k)) + ψ x * (t * (fderiv ℝ B (t • x)) (Pi.single i (ek k))))
    try ring
  have : kinetic (fun _ => 1) (fun x => a*(B (t•x)*ψ x)) x = a^2*(B (t•x)^2*kinetic (fun _ => 1) ψ x+∑ i, ∑ k, (t^2/2*(pD i k B (t•x)*pD i k B (t•x)*(ψ x*ψ x))+t*(B (t•x)*pD i k B (t•x)*(ψ x*pD i k ψ x)))) := by
    simp only [kin_eq, d, mul_sum, ← sum_add_distrib]; /-> ⊢ ∑ x_1, ∑ i, 1 / 2 * (a * (B (t • x) * pD x_1 i ψ x + ψ x * (t * pD x_1 i B (t • x))) * (a * (B (t • x) * pD x_1 i ψ x + ψ x * (t * pD x_1 i B (t • x))))) = ∑ x_1, ∑ i, a ^ 2 * (B (t • x) ^ 2 * (1 / 2 * (pD x_1 i ψ x * pD x_1 i ψ x)) + (t ^ 2 / 2 * (pD x_1 i B (t • x) * pD x_1 i B (t • x) * (ψ x * ψ x)) + t * (B (t • x) * pD x_1 i B (t • x) * (ψ x * pD x_1 i ψ x)))) -/ exact sum_congr rfl fun _ _ => sum_congr rfl fun _ _ => by ring
  --> this : kinetic (fun x => 1) (fun x => a * (B (t • x) * ψ x)) x = a ^ 2 * (B (t • x) ^ 2 * kinetic (fun x => 1) ψ x + ∑ i, ∑ k, (t ^ 2 / 2 * (pD i k B (t • x) * pD i k B (t • x) * (ψ x * ψ x)) + t * (B (t • x) * pD i k B (t • x) * (ψ x * pD i k ψ x))))
  change kinetic (fun _ => 1) _ x+_ = _
  --> ⊢ kinetic (fun x => 1) (fun x => a * (B (t • x) * ψ x)) x + … = …
  rw [this]; /-> ⊢ a ^ 2 * (B (t • x) ^ 2 * kinetic (fun x => 1) ψ x + ∑ i, ∑ k, (t ^ 2 / 2 * (pD i k B (t • x) * pD i k B (t • x) * (ψ x * ψ x)) + t * (B (t • x) * pD i k B (t • x) * (ψ x * pD i k ψ x)))) + … = … -/ ring

lemma half (f : Fin N → Fin N → ℝ) (h : ∀ i j, f i j = f j i) : ∑ i, ∑ j ∈ Iio i, f i j = 1/2*∑ i, ∑ j, if i = j then 0 else f i j := …  -- left out, as it's much like another proof
def Vn (nu : List (ℝ × Space)) (y : Space) := (nu.map fun n => n.1/‖y-n.2‖).sum
lemma pot_eq (up nu x) : (molecule N up nu).potential x = 1/2*(∑ i, ∑ j, if i = j then 0 else 1/‖x i-x j‖)-∑ i, Vn nu (x i)+nuclearRepulsion nu := by
  rw [← half _ fun i j => by rw [norm_sub_rev], ← sum_sub_distrib]; /-> ⊢ (molecule N up nu).potential x = ∑ x_1, (∑ j < x_1, 1 / ‖x x_1 - x j‖ - Vn nu (x x_1)) + nuclearRepulsion nu -/ rfl
def PG (N up : ℕ) : Finset (Equiv.Perm (Fin N)) := univ.filter fun σ => ∀ k, (σ k).1 < up ↔ k.1 < up
def sg (σ : Equiv.Perm (Fin N)) : ℝ := (σ.sign : ℤ)
lemma sg2 (σ : Equiv.Perm (Fin N)) : sg σ*sg σ = 1 := by rcases Int.units_eq_one_or σ.sign with h | h <;> simp [sg, h]
lemma sgs (σ : Equiv.Perm (Fin N)) {i j} (h : i ≠ j) : sg (σ*.swap i j) = -sg σ := by simp [sg, h]
lemma mPG {up σ} : σ ∈ PG N up ↔ ∀ k, (σ k).1 < up ↔ k.1 < up := by simp [PG]
lemma PGs {up σ} (h : σ ∈ PG N up) (i j : Fin N) : σ*.swap i j ∈ PG N up ↔ (i.1 < up ↔ j.1 < up) := by
  rw [mPG] at *; simp only [Equiv.Perm.mul_apply, h]
  exact ⟨fun H => by simpa using H j, fun H k => by rw [Equiv.swap_apply_def]; split_ifs <;> simp_all⟩
lemma perm2 {σ τ : Equiv.Perm (Fin N)} {i j} (h : ∀ k, k ≠ i → k ≠ j → σ k = τ k) : τ = σ ∨ τ = σ*.swap i j := …  -- left out, as it's proved elsewhere
lemma slater {up nu} {q : ℝ} (H : ∀ ψ, (molecule N up nu).IsState ψ → q ≤ (molecule N up nu).energy ψ) (φ : Fin N → SS)
    (o : ∀ a b : Fin N, (a.1 < up ↔ b.1 < up) → ip (φ a) (φ b) = if a = b then 1 else 0) (i0 : Fin N)
    {v : Fin N → Fin N → ℝ} (hv : ∀ a b, Has (fun y => φ a y*φ b y*Vn nu y) (v a b))
    {W : Fin N → Fin N → Fin N → Fin N → ℝ} (hW : ∀ a b c d, Cl (fun y => φ a y*φ b y) (fun y => φ c y*φ d y) (W a b c d)) :
    q ≤ ∑ a, (TT (φ a) (φ a)-v a a)+1/2*(∑ a : Fin N, ∑ b : Fin N, (W a a b b-if (a.1 < up ↔ b.1 < up) then W a b b a else 0))+nuclearRepulsion nu := by
  set G := PG N up
  let Ψ (x : XX N) := ∑ σ ∈ G, sg σ*∏ k, φ (σ k) (x k)
  let U (i) (u : Fin N → SS) (x : XX N) := ∑ σ ∈ G, sg σ*(u (σ i) (x i)*∏ k ∈ univ.erase i, φ (σ k) (x k))
  have eU (i x) : U i φ x = Ψ x := sum_congr rfl fun σ _ => by rw [mul_prod_erase _ (fun k => φ (σ k) (x k)) (mem_univ i)]
  have O {σ τ} (a : σ ∈ G) (b : τ ∈ G) (k) : Has (fun y => φ (σ k) y*φ (τ k) y) (if σ k = τ k then 1 else 0) := (has_ip _ _).cg (fun _ => rfl) (o _ _ (by rw [mPG.1 a, mPG.1 b])).symm
  have one (i) (u : Fin N → SS) (w : Space → ℝ) (c : Fin N → Fin N → ℝ) (h : ∀ a b, Has (fun y => u a y*u b y*w y) (c a b)) :
      Has (fun x => U i u x*U i u x*w (x i)) (∑ σ ∈ G, c (σ i) (σ i)) := by
    refine (HasM.sum G fun σ a => HasM.sum G fun τ b => (pr1 i (O a b) (h (σ i) (τ i))).mul (sg σ*sg τ)).cg (fun x => ?_) (sum_congr rfl fun σ a => ?_)
    --> x : XX N
    --> ⊢ U i u x * U i u x * w (x i) = ∑ i_1 ∈ G, ∑ i_2 ∈ G, sg i_1 * sg i_2 * ((u (i_1 i)) (x i) * (u (i_2 i)) (x i) * w (x i) * ∏ k ∈ univ.erase i, (φ (i_1 k)) (x k) * (φ (i_2 k)) (x k))
    · simp only [U]; rw [sum_mul_sum]; simp only [sum_mul, prod_mul_distrib]; /-> ⊢ ∑ x_1 ∈ G, ∑ i_1 ∈ G, sg x_1 * ((u (x_1 i)) (x i) * ∏ k ∈ univ.erase i, (φ (x_1 k)) (x k)) * (sg i_1 * ((u (i_1 i)) (x i) * ∏ k ∈ univ.erase i, (φ (i_1 k)) (x k))) * w (x i) = ∑ x_1 ∈ G, ∑ x_2 ∈ G, sg x_1 * sg x_2 * ((u (x_1 i)) (x i) * (u (x_2 i)) (x i) * w (x i) * ((∏ x_3 ∈ univ.erase i, (φ (x_1 x_3)) (x x_3)) * ∏ x_3 ∈ univ.erase i, (φ (x_2 x_3)) (x x_3))) -/ exact sum_congr rfl fun _ _ => sum_congr rfl fun _ _ => by ring
    --> σ : Equiv.Perm (Fin N);  a : σ ∈ G
    --> ⊢ c (σ i) (σ i) = ∑ i_1 ∈ G, sg σ * sg i_1 * (c (σ i) (i_1 i) * ∏ k ∈ univ.erase i, if σ k = i_1 k then 1 else 0)
    · rw [sum_eq_single_of_mem σ a fun τ _ n => ?_]; /-> ⊢ c (σ i) (σ i) = sg σ * sg σ * (c (σ i) (σ i) * ∏ k ∈ univ.erase i, if σ k = σ k then 1 else 0) -/ simp [sg2]
      --> τ : Equiv.Perm (Fin N);  x✝ : τ ∈ G;  n : τ ≠ σ
      --> ⊢ sg σ * sg τ * (c (σ i) (τ i) * ∏ k ∈ univ.erase i, if σ k = τ k then 1 else 0) = 0
      rw [prod_boole, if_neg fun h => n ?_]; /-> ⊢ sg σ * sg τ * (c (σ i) (τ i) * 0) = 0 -/ simp
      --> h : ∀ i_1 ∈ univ.erase i, σ i_1 = τ i_1  ⊢ τ = σ
      rcases perm2 (i := i) (j := i) fun k e _ => h k (by simpa) with e | e; exact e; rw [e, Equiv.swap_self]; /-> e : τ = σ * Equiv.swap i i  ⊢ σ * Equiv.refl (Fin N) = σ -/ rfl
  let w (a b : Fin N) := W a a b b-if (a.1 < up ↔ b.1 < up) then W a b b a else 0
  have two (i j) : Has (fun x => Ψ x*Ψ x*if i = j then 0 else 1/‖x i-x j‖) (∑ σ ∈ G, w (σ i) (σ j)) := by
    by_cases n : i = j; /-> n : i = j -/ simpa [n, w] using HasM.zero
    --> n : ¬i = j
    refine (HasM.sum G fun σ a => HasM.sum G fun τ b => (pr2 n (O a b) (hW (σ i) (τ i) (σ j) (τ j))).mul (sg σ*sg τ)).cg (fun x => ?_) (sum_congr rfl fun σ a => ?_)
    --> x : XX N
    --> ⊢ (Ψ x * Ψ x * …) = ∑ i_1 ∈ G, ∑ i_2 ∈ G, sg i_1 * sg i_2 * ((fun y => (φ (i_1 i)) y * (φ (i_2 i)) y) (x i, x j).1 * (fun y => (φ (i_1 j)) y * (φ (i_2 j)) y) (x i, x j).2 * (1 / ‖(x i, x j).1 - (x i, x j).2‖) * ∏ k ∈ (univ.erase i).erase j, (φ (i_1 k)) (x k) * (φ (i_2 k)) (x k))
    · simp only [Ψ, if_neg n]; rw [sum_mul_sum]; simp only [sum_mul, prod_mul_distrib, pe2 n]; exact sum_congr rfl fun _ _ => sum_congr rfl fun _ _ => by ring
    --> σ : Equiv.Perm (Fin N);  a : σ ∈ G
    --> ⊢ w (σ i) (σ j) = ∑ i_1 ∈ G, sg σ * sg i_1 * (W (σ i) (i_1 i) (σ j) (i_1 j) * ∏ k ∈ (univ.erase i).erase j, if σ k = i_1 k then 1 else 0)
    · have ne : σ*.swap i j ≠ σ := by simpa using n
      rw [sum_congr rfl (g := fun τ => (if τ = σ then W (σ i) (σ i) (σ j) (σ j) else 0)-if τ = σ*.swap i j then W (σ i) (σ j) (σ j) (σ i) else 0) fun τ _ => ?_]
      --> ⊢ w (σ i) (σ j) = ∑ τ ∈ G, ((if τ = σ then W (σ i) (σ i) (σ j) (σ j) else 0) - if τ = σ * Equiv.swap i j then W (σ i) (σ j) (σ j) (σ i) else 0)
      · simp only [sum_sub_distrib, sum_ite_eq', if_pos a, w, mPG.1 a, G, PGs a]
      --> τ : Equiv.Perm (Fin N);  x✝ : τ ∈ G
      --> ⊢ sg σ * sg τ * (W (σ i) (τ i) (σ j) (τ j) * ∏ k ∈ (univ.erase i).erase j, if σ k = τ k then 1 else 0) = (if τ = σ then W (σ i) (σ i) (σ j) (σ j) else 0) - if τ = σ * Equiv.swap i j then W (σ i) (σ j) (σ j) (σ i) else 0
      by_cases e : τ = σ; /-> e : τ = σ -/ simp [e, ne.symm, sg2]
      --> e : ¬τ = σ
      by_cases f : τ = σ*.swap i j
      --> f : τ = σ * Equiv.swap i j
      · rw [if_neg e, if_pos f, f, sgs _ n, prod_eq_one fun k m => by simp at m; simp [Equiv.swap_apply_def, m]]; /-> ⊢ sg σ * -sg σ * (W (σ i) ((σ * Equiv.swap i j) i) (σ j) ((σ * Equiv.swap i j) j) * 1) = 0 - W (σ i) (σ j) (σ j) (σ i) -/ simp [sg2]
      --> f : ¬τ = σ * Equiv.swap i j
      · rw [if_neg e, if_neg f, prod_boole, if_neg fun h => (perm2 fun k a b => h k (by simp [a,b])).elim e f]; /-> ⊢ sg σ * sg τ * (W (σ i) (τ i) (σ j) (τ j) * 0) = 0 - 0 -/ simp
  have sm : ContDiff ℝ (⊤:ℕ∞) Ψ := ContDiff.sum fun σ _ => contDiff_const.mul (contDiff_prod fun k _ => ((φ _).smooth ⊤).comp (by fun_prop))
  have dU (i k x) : pD i k Ψ x = U i (fun a => dd k (φ a)) x := by
    have := pD_dk sm i k x (x i); simp only [update_eq_self] at this
    --> this : HasDerivAt (fun t => Ψ (update x i (x i + t • ek k))) (pD i k Ψ x) 0
    refine this.unique ((HasDerivAt.fun_sum fun σ _ => ((sdk k (φ (σ i)) (x i)).mul_const _).const_mul (sg σ)).congr_of_eventuallyEq (.of_forall fun t => ?_))
    --> t : ℝ
    --> ⊢ (fun t => Ψ (update x i (x i + t • ek k))) t = (fun y => ∑ i_1 ∈ G, sg i_1 * ((φ (i_1 i)) (x i + y • ek k) * ∏ k ∈ univ.erase i, (φ (i_1 k)) (x k))) t
    simp only [← eU i, U, update_self]
    --> ⊢ ∑ x_1 ∈ G, sg x_1 * ((φ (x_1 i)) (x i + t • ek k) * ∏ k_1 ∈ univ.erase i, (φ (x_1 k_1)) (update x i (x i + t • ek k) k_1)) = ∑ i_1 ∈ G, sg i_1 * ((φ (i_1 i)) (x i + t • ek k) * …)
    exact sum_congr rfl fun σ _ => by congr 2; /-> σ : Equiv.Perm (Fin N);  x✝ : σ ∈ G  ⊢ ∏ k_1 ∈ univ.erase i, (φ (σ k_1)) (update x i (x i + t • ek k) k_1) = ∏ k ∈ univ.erase i, (φ (σ k)) (x k) -/ exact prod_congr rfl fun k m => by rw [update_of_ne (ne_of_mem_erase m)]
  have K (i k) := one i (fun a => dd k (φ a)) (fun _ => 1) _ fun a b => (has_ip _ _).cg (fun _ => mul_one _) rfl
  --> K : ∀ (i : Fin N) (k : Fin 3), Has (fun x => U i (fun a => (dd k) (φ a)) x * U i (fun a => (dd k) (φ a)) x * 1) (∑ σ ∈ G, (ip ((dd k) (φ (σ i)))) ((dd k) (φ (σ i))))
  have n := one i0 φ (fun _ => 1) _ fun a b => (has_ip _ _).cg (fun _ => mul_one _) rfl
  --> n : Has (fun x => U i0 φ x * U i0 φ x * 1) (∑ σ ∈ G, (ip (φ (σ i0))) (φ (σ i0)))
  have V (i) := one i φ _ _ hv
  --> V : ∀ (i : Fin N), Has (fun x => U i φ x * U i φ x * Vn nu (x i)) (∑ σ ∈ G, v (σ i) (σ i))
  simp only [mul_one, ← dU, eU, o _ _ Iff.rfl, if_true] at K n V
  --> K : ∀ (i : Fin N) (k : Fin 3), Has (fun x => pD i k Ψ x * pD i k Ψ x) …
  --> n : Has (fun x => Ψ x * Ψ x) (∑ x ∈ G, 1)
  --> V : ∀ (i : Fin N), Has (fun x => Ψ x * Ψ x * Vn nu (x i)) (∑ σ ∈ G, v (σ i) (σ i))
  have n0 : 0 < ∑ σ ∈ G, (1:ℝ) := sum_pos (by simp) ⟨1, by simp [G, PG]⟩
  have P : Pauli up Ψ := fun i j n s x => by
    --> i j : Fin N;  n : i ≠ j;  s : ↑i < up ↔ ↑j < up;  x : Fin N → Space
    --> ⊢ Ψ (x ∘ ⇑(Equiv.swap i j)) = -Ψ x
    simp only [Ψ, ← sum_neg_distrib]
    --> ⊢ ∑ σ ∈ G, sg σ * ∏ k, (φ (σ k)) ((x ∘ ⇑(Equiv.swap i j)) k) = ∑ x_1 ∈ G, -(sg x_1 * ∏ k, (φ (x_1 k)) (x k))
    refine sum_nbij' (·*.swap i j) (·*.swap i j) (fun σ a => (PGs a i j).2 s) (fun σ a => (PGs a i j).2 s) (by simp) (by simp) fun σ _ => ?_
    --> σ : Equiv.Perm (Fin N);  x✝ : σ ∈ G
    --> ⊢ … = -(sg (σ * Equiv.swap i j) * ∏ k, (φ ((σ * Equiv.swap i j) k)) (x k))
    rw [sgs _ n, ← Equiv.prod_comp (.swap i j)]; /-> ⊢ sg σ * ∏ i_1, (φ (σ ((Equiv.swap i j) i_1))) ((x ∘ ⇑(Equiv.swap i j)) ((Equiv.swap i j) i_1)) = -(-sg σ * …) -/ simp
  have r (f : Fin N → ℝ) : ∑ i, ∑ σ ∈ G, f (σ i) = (∑ σ ∈ G, (1:ℝ))*∑ i, f i := by rw [sum_comm]; /-> ⊢ ∑ y ∈ G, ∑ x, f (y x) = (∑ σ ∈ G, 1) * ∑ i, f i -/ simp [Equiv.sum_comp]
  have r2 : ∑ i, ∑ j, ∑ σ ∈ G, w (σ i) (σ j) = (∑ σ ∈ G, (1:ℝ))*∑ i, ∑ j, w i j := by
    rw [← r]; refine sum_congr rfl fun i _ => ?_; rw [sum_comm]; /-> i : Fin N;  x✝ : i ∈ univ  ⊢ ∑ y ∈ G, ∑ x, w (y i) (y x) = ∑ σ ∈ G, ∑ j, w (σ i) j -/ simp only [Equiv.sum_comp _ (w _)]
  have T (i) : Has (fun x => 1/2*∑ k, pD i k Ψ x*pD i k Ψ x) (∑ σ ∈ G, TT (φ (σ i)) (φ (σ i))) := ((HasM.sum univ fun k _ => K i k).mul (1/2)).cg (fun _ => rfl) (by rw [sum_comm, mul_sum]; /-> i : Fin N  ⊢ ∑ σ ∈ G, (TT (φ (σ i))) (φ (σ i)) = ∑ i_1 ∈ G, 1 / 2 * ∑ x, (ip ((dd x) (φ (i_1 i)))) ((dd x) (φ (i_1 i))) -/ simp only [TT_eq])
  refine (cutoff H sm P n n0 (fun i k => (K i k).i) (((((HasM.sum univ fun i _ => T i).sub (HasM.sum univ fun i _ => V i)).add ((HasM.sum univ fun i _ => HasM.sum univ fun j _ => two i j).mul (1/2))).add (n.mul (nuclearRepulsion nu))).cg (fun x => ?_) rfl)).trans_eq ?_
  --> x : XX N
  --> ⊢ kinetic (fun x => 1) Ψ x + (molecule N up nu).potential x * Ψ x ^ 2 = (∑ i, 1 / 2 * ∑ k, pD i k Ψ x * pD i k Ψ x - ∑ i, Ψ x * Ψ x * Vn nu (x i) + 1 / 2 * ∑ i, ∑ i_1, Ψ x * Ψ x * if i = i_1 then 0 else 1 / ‖x i - x i_1‖) + nuclearRepulsion nu * (Ψ x * Ψ x)
  · simp only [kin_eq, pot_eq, ← mul_sum]; /-> ⊢ 1 / 2 * ∑ i, ∑ k, pD i k Ψ x * pD i k Ψ x + ((1 / 2 * ∑ i, ∑ j, if i = j then 0 else 1 / ‖x i - x j‖) - ∑ i, Vn nu (x i) + nuclearRepulsion nu) * Ψ x ^ 2 = 1 / 2 * ∑ i, ∑ k, pD i k Ψ x * pD i k Ψ x - Ψ x * Ψ x * ∑ i, Vn nu (x i) + 1 / 2 * (Ψ x * Ψ x * ∑ i, ∑ i_1, …) + nuclearRepulsion nu * (Ψ x * Ψ x) -/ ring
  --> ⊢ (∑ i, ∑ σ ∈ G, (TT (φ (σ i))) (φ (σ i)) - ∑ i, ∑ σ ∈ G, v (σ i) (σ i) + 1 / 2 * ∑ i, ∑ i_1, ∑ σ ∈ G, w (σ i) (σ i_1) + nuclearRepulsion nu * ∑ x ∈ G, 1) / ∑ x ∈ G, 1 = …
  · rw [r2, r fun a => v a a, r fun a => TT (φ a) (φ a), div_eq_iff n0.ne', sum_sub_distrib]; simp only [w]; /-> ⊢ (∑ σ ∈ G, 1) * ∑ i, (TT (φ i)) (φ i) - (∑ σ ∈ G, 1) * ∑ i, v i i + 1 / 2 * ((∑ σ ∈ G, 1) * ∑ x, ∑ x_1, (W x x x_1 x_1 - if ↑x < up ↔ ↑x_1 < up then W x x_1 x_1 x else 0)) + nuclearRepulsion nu * ∑ σ ∈ G, 1 = (∑ i, (TT (φ i)) (φ i) - ∑ i, v i i + 1 / 2 * ∑ x, ∑ x_1, (W x x x_1 x_1 - if ↑x < up ↔ ↑x_1 < up then W x x_1 x_1 x else 0) + nuclearRepulsion nu) * ∑ σ ∈ G, 1 -/ ring
end

def pt (f : ℕ → ℝ) : Space := WithLp.toLp 2 fun k => f k
lemma pt_app (f k) : pt f k = f k := rfl
lemma pt_d (f g) : ‖pt f-pt g‖^2 = ∑ k ∈ range 3, (f k-g k)^2 := by rw [nsq, sum_range]; rfl
lemma pt_q (f g) : ‖pt f-pt g‖^2 = sq3 (f 0-g 0) (f 1-g 1) (f 2-g 2) := by rw [pt_d]; /-> ⊢ ∑ k ∈ range 3, (f k - g k) ^ 2 = sq3 (f 0 - g 0) (f 1 - g 1) (f 2 - g 2) -/ simp [sum_range_succ, sq3, sq]
lemma pt_c (a b f g) : ctr a b (pt f) (pt g) = pt fun k => (a*f k+b*g k)/(a+b) := by ext k; simp [ctr, pt]; /-> k : Fin 3  ⊢ (a + b)⁻¹ * (a * f ↑k) + (a + b)⁻¹ * (b * g ↑k) = (a * f ↑k + b * g ↑k) / (a + b) -/ ring
def Rn (A : ℕ) := pt (rc A)
lemma ga0 (i) : 0 < ga i := lt_max_of_lt_right (by norm_num)
lemma ps0 (i j) : 0 < ps i j := one_div_pos.2 (add_pos (ga0 i) (ga0 j))
def gg (i : ℕ) : SS := (ex_gs (ga0 i) (pt (gc i))).choose
lemma gg_eq (i) : ⇑(gg i) = gs (ga i) (pt (gc i)) := (ex_gs (ga0 i) (pt (gc i))).choose_spec
lemma gg_mul (i j x) : gg i x*gg j x = Sg i j*nn (ps i j) (pt (pc i j)) x := by
  rw [gg_eq, gg_eq, gs_mul (add_pos (ga0 i) (ga0 j)), pt_d, pt_c]; /-> ⊢ ms (1 / (ga i + ga j)) * rexp (-(ga i * ga j / (ga i + ga j)) * ∑ k ∈ range 3, (gc i k - gc j k) ^ 2) * nn (1 / (ga i + ga j)) (pt fun k => (ga i * gc i k + ga j * gc j k) / (ga i + ga j)) x = … -/ rfl
lemma ip_gg (i j) : ip (gg i) (gg j) = Sg i j := by simpa using (has_ip _ _).eq ((has_nn (ps0 i j) _).mul _) (gg_mul i j)
lemma TT_gg (i j) : TT (gg i) (gg j) = Tg i j := by rw [TT_gs (ga0 i) (ga0 j) (gg_eq i) (gg_eq j), ip_gg, pt_d]; /-> ⊢ Sg i j * (ga i * ga j * (1 / (ga i + ga j))) * (3 - 2 * (ga i * ga j * (1 / (ga i + ga j))) * ∑ k ∈ range 3, (gc i k - gc j k) ^ 2) = Tg i j -/ rfl
def lc (n : ℕ) (v : ℕ → SS) (c : ℕ → ℝ) : SS := ∑ i ∈ range n, c i • v i
lemma lc_app (n v c x) : lc n v c x = ∑ i ∈ range n, c i*v i x := by simp [lc]
lemma lc_l (l : SS →ₗ[ℝ] ℝ) (n v c) : l (lc n v c) = ∑ i ∈ range n, c i*l (v i) := by simp [lc]
lemma lc_b (B : SS →ₗ[ℝ] SS →ₗ[ℝ] ℝ) (n v c m w d) : B (lc n v c) (lc m w d) = ∑ i ∈ range n, c i*∑ j ∈ range m, d j*B (v i) (w j) := by
  simp only [← lc_l]; /-> ⊢ (B (lc n v c)) (lc m w d) = ∑ x ∈ range n, c x * (B (v x)) (lc m w d) -/ exact lc_l (B.flip _) _ _ _
lemma rcg {n} {f g : ℕ → ℝ} (h : ∀ i < n, f i = g i) : ∑ i ∈ range n, f i = ∑ i ∈ range n, g i := sum_congr rfl fun i m => h i (mem_range.1 m)
lemma rle {n} {f g : ℕ → ℝ} (h : ∀ i < n, f i ≤ g i) : ∑ i ∈ range n, f i ≤ ∑ i ∈ range n, g i := sum_le_sum fun i m => h i (mem_range.1 m)
macro "sring" : tactic => `(tactic| ((try simp only [mul_sum, sum_mul, sum_div, ← sum_add_distrib, ← sum_sub_distrib]) <;> ((repeat (refine sum_congr rfl fun _ _ => ?_)); ring)))
lemma lc_has {w : Space → ℝ} {v u : ℕ → SS} {M : ℕ → ℕ → ℝ} (h : ∀ i j, Has (fun x => v i x*u j x*w x) (M i j)) (n c m d) :
    Has (fun x => lc n v c x*lc m u d x*w x) (∑ i ∈ range n, c i*∑ j ∈ range m, d j*M i j) :=
  (HasM.rs n fun i _ => (HasM.rs m fun j _ => (h i j).mul _).mul _).cg (fun x => by rw [lc_app, lc_app, sum_mul_sum]; sring) rfl
def Bf (n m : ℕ) (M : ℕ → ℕ → ℝ) (x y : ℕ → ℝ) := ∑ i ∈ range n, x i*∑ j ∈ range m, y j*M i j
section
variable {n m : ℕ} {M K : ℕ → ℕ → ℝ} {x y : ℕ → ℝ}
lemma Bf_psd (h : psd n M) (x) : 0 ≤ Bf n n M x x := (h x).trans_eq (by unfold Bf; /-> ⊢ ∑ i ∈ range n, ∑ j ∈ range n, x i * M i j * x j = ∑ i ∈ range n, x i * ∑ j ∈ range n, x j * M i j -/ sring)
lemma Bf_add : Bf n m (fun i j => M i j+K i j) x y = Bf n m M x y+Bf n m K x y := by unfold Bf; /-> ⊢ ∑ i ∈ range n, x i * ∑ j ∈ range m, y j * (fun i j => M i j + K i j) i j = ∑ i ∈ range n, x i * ∑ j ∈ range m, y j * M i j + ∑ i ∈ range n, x i * ∑ j ∈ range m, y j * K i j -/ sring
lemma Bf_sub : Bf n m (fun i j => M i j-K i j) x y = Bf n m M x y-Bf n m K x y := by unfold Bf; /-> ⊢ ∑ i ∈ range n, x i * ∑ j ∈ range m, y j * (fun i j => M i j - K i j) i j = ∑ i ∈ range n, x i * ∑ j ∈ range m, y j * M i j - ∑ i ∈ range n, x i * ∑ j ∈ range m, y j * K i j -/ sring
lemma Bf_mul (c : ℝ) : Bf n m (fun i j => c*M i j) x y = c*Bf n m M x y := by unfold Bf; /-> ⊢ ∑ i ∈ range n, x i * ∑ j ∈ range m, y j * (fun i j => c * M i j) i j = c * ∑ i ∈ range n, x i * ∑ j ∈ range m, y j * M i j -/ sring
lemma Bf_div (c : ℝ) : Bf n m (fun i j => M i j/c) x y = Bf n m M x y/c := by unfold Bf; /-> ⊢ ∑ i ∈ range n, x i * ∑ j ∈ range m, y j * (fun i j => M i j / c) i j = (∑ i ∈ range n, x i * ∑ j ∈ range m, y j * M i j) / c -/ sring
lemma Bf_0 : Bf n m (fun _ _ => 0) x y = 0 := by simp [Bf]
lemma Bf_t : Bf n m M x y = Bf m n (fun i j => M j i) y x := by simp only [Bf, mul_sum]; rw [sum_comm]; /-> ⊢ ∑ y_1 ∈ range m, ∑ x_1 ∈ range n, x x_1 * (y y_1 * M x_1 y_1) = ∑ x_1 ∈ range m, ∑ i ∈ range n, y x_1 * (x i * M i x_1) -/ sring
lemma Bf_dl (c : ℕ → ℝ) : Bf n n (fun i j => dl i j (c i)) x x = ∑ i ∈ range n, c i*x i^2 := rcg fun i h => by simp [dl, h]; /-> ⊢ x i * (x i * c i) = c i * x i ^ 2 -/ ring
lemma Bf_sq (k) (S : ℕ → ℕ → ℝ) : Bf n n (fun i j => ∑ l ∈ range k, S i l*S j l) x x = ∑ l ∈ range k, (∑ i ∈ range n, x i*S i l)^2 := by
  simp only [sq, sum_mul_sum]; rw [sum_comm]; refine rcg fun i _ => ?_; rw [sum_comm]; /-> i : ℕ;  x✝ : i < n  ⊢ x i * ∑ j ∈ range n, x j * … i j = ∑ y ∈ range n, ∑ x_1 ∈ range k, x i * S i x_1 * (x y * S y x_1) -/ sring
lemma Bf_cg (h : ∀ i < n, ∀ j < m, M i j = K i j) : Bf n m M x y = Bf n m K x y := rcg fun i a => congrArg _ (rcg fun j b => by rw [h i a j b])
lemma ssplit (n m) (f : ℕ → ℝ) : ∑ i ∈ range (n+m), f i = ∑ i : Fin n, f i+∑ i : Fin m, f (n+i) := by rw [sum_range_add, sum_range, sum_range]
@[simp] lemma nlt (n i : ℕ) : n+i < n ↔ False := by simp
lemma Bf_blk (A B C D : ℕ → ℕ → ℝ) : Bf (n+m) (n+m) (fun i j => if i < n then (if j < n then A i j else B i j) else if j < n then C i j else D i j) x x =
    Bf n n A x x+Bf n m (fun i j => B i (n+j)) x (fun i => x (n+i))+Bf m n (fun i j => C (n+i) j) (fun i => x (n+i)) x+Bf m m (fun i j => D (n+i) (n+j)) (fun i => x (n+i)) (fun i => x (n+i)) := by
  simp only [Bf, ssplit]; simp only [sum_range, Fin.is_lt, nlt, if_true, if_false, mul_add, sum_add_distrib]; ring
def cat (n : ℕ) (x y : ℕ → ℝ) (i : ℕ) := if i < n then x i else y (i-n)
lemma cat_r (i) : cat n x y (n+i) = y i := by simp [cat]
lemma cat_l (f : ℕ → ℝ) : ∑ i ∈ range n, cat n x y i*f i = ∑ i ∈ range n, x i*f i := rcg fun i h => by simp [cat, h]
lemma Bf_cl {z} : Bf n m M (cat n x z) y = Bf n m M x y := cat_l _
lemma Bf_cr {z} : Bf n m M x (cat m y z) = Bf n m M x y := by simp only [Bf, cat_l]
lemma Bf_schur (h : ∀ i < n, ∀ j < n, |M i j| ≤ K i j) (s : ∀ i j, K i j = K j i) : Bf n n M x x ≤ ∑ i ∈ range n, (∑ j ∈ range n, K i j)*x i^2 := by
  have a : 2*Bf n n M x x ≤ ∑ i ∈ range n, ∑ j ∈ range n, (K i j*x i^2+K j i*x j^2) := by
    simp only [Bf, mul_sum]; refine rle fun i a => rle fun j b => ?_
    --> i : ℕ;  a : i < n;  j : ℕ;  b : j < n
    --> ⊢ 2 * (x i * (x j * M i j)) ≤ K i j * x i ^ 2 + K j i * x j ^ 2
    obtain ⟨p,q⟩ := abs_le.1 (h i a j b); rw [s j]; /-> p : -K i j ≤ M i j;  q : M i j ≤ K i j  ⊢ 2 * (x i * (x j * M i j)) ≤ K i j * x i ^ 2 + K i j * x j ^ 2 -/ nlinarith [sq_nonneg (x i+x j), sq_nonneg (x i-x j)]
  simp only [sum_add_distrib] at a; rw [sum_comm (f := fun i j => K j i*x j^2)] at a; simp only [sum_mul]; /-> a : 2 * Bf n n M x x ≤ ∑ x_1 ∈ range n, ∑ x_2 ∈ range n, K x_1 x_2 * x x_1 ^ 2 + ∑ y ∈ range n, ∑ x_1 ∈ range n, K y x_1 * x y ^ 2  ⊢ Bf n n M x x ≤ ∑ x_1 ∈ range n, ∑ i ∈ range n, K x_1 i * x x_1 ^ 2 -/ linarith
end
lemma tri {f : ℕ → ℕ → ℝ} {i j} (h : f j i = f i j) : (if j ≤ i then (if j ≤ i then f i j else 0) else if i ≤ j then f j i else 0) = f i j := by grind
lemma sdm (a b) (f : ℕ → ℕ → ℝ) : ∑ i ∈ range (a*b), f (i/b) (i%b) = ∑ i ∈ range a, ∑ j ∈ range b, f i j := by
  induction a with
  | zero => simp
  | succ a h =>
    rw [Nat.succ_mul, sum_range_add, h, sum_range_succ]; congr 1
    exact rcg fun j k => by rw [mul_comm, Nat.mul_add_div (by omega), Nat.mul_add_mod, Nat.div_eq_of_lt k, Nat.mod_eq_of_lt k]; rfl
lemma grid (g : ℕ → ℝ) (n) {r} (a : g 0 < r) (b : r ≤ g n) : ∃ i < n, g i < r ∧ r ≤ g (i+1) := by
  induction n with
  | zero => linarith
  | succ n h =>
    rcases le_or_gt r (g n) with c | c
    · obtain ⟨i,p,q⟩ := h c; exact ⟨i, by omega, q⟩
    · exact ⟨n, by omega, c, b⟩
def bb (i : ℕ) := lc (i+1) gg (Cb i)
lemma TT_bb (i j) : TT (bb i) (bb j) = Tm i j := by simp only [bb, lc_b, TT_gg]; /-> ⊢ ∑ x ∈ range (i + 1), Cb i x * ∑ x_1 ∈ range (j + 1), Cb j x_1 * Tg x x_1 = Tm i j -/ rfl
lemma ex_proj (n) (f : SS) : ∃ y, ∀ l < n, TT (bb l) (f-lc n bb y) = 0 := by
  induction n generalizing f with
  --> ⊢ ∃ y, ∀ l < 0, (TT (bb l)) (f - lc 0 bb y) = 0
  | zero => simp
  | succ n H =>
    --> H : ∀ (f : SS), ∃ y, ∀ l < n, (TT (bb l)) (f - lc n bb y) = 0
    --> ⊢ ∃ y, ∀ l < n + 1, (TT (bb l)) (f - lc (n + 1) bb y) = 0
    obtain ⟨y,a⟩ := H f; obtain ⟨z,b⟩ := H (bb n)
    --> y : ℕ → ℝ;  a : ∀ l < n, (TT (bb l)) (f - lc n bb y) = 0;  z : ℕ → ℝ
    --> b : ∀ l < n, (TT (bb l)) (bb n - lc n bb z) = 0
    set e := f-lc n bb y with he; set d := bb n-lc n bb z with hd
    obtain ⟨c,hc⟩ : ∃ c : ℝ, TT d (e-c•d) = 0 := by
      clear_value e d
      by_cases h : TT d d = 0
      --> h : (TT d) d = 0
      · have := discrim_le_zero (a := 0) (b := 2*TT d e) (c := TT e e) fun x => by have := TT0 (e+x•d); simp [h, TT_c e d] at this; /-> x : ℝ;  this : 0 ≤ (TT e) e + x * (TT d) e + x * (TT d) e  ⊢ 0 ≤ 0 * (x * x) + 2 * (TT d) e * x + (TT e) e -/ linarith
        --> this : discrim 0 (2 * (TT d) e) ((TT e) e) ≤ 0
        exact ⟨0, by simpa [discrim] using this⟩
      --> h : ¬(TT d) d = 0
      · exact ⟨TT d e/TT d d, by simp [h]⟩
    have o (l) (h : l < n) : TT (bb l) (e-c•d) = 0 := by rw [map_sub, map_smul, a l h, b l h]; /-> ⊢ 0 - c • 0 = 0 -/ simp
    refine ⟨fun i => if i < n then y i-c*z i else c, fun l h => ?_⟩
    --> l : ℕ;  h : l < n + 1
    --> ⊢ (TT (bb l)) (f - lc (n + 1) bb fun i => if i < n then y i - c * z i else c) = 0
    rw [show f-_ = e-c•d by
      rw [he, hd, lc, sum_range_succ]; simp only [lc, sum_range, Fin.is_lt, if_true, lt_irrefl, if_false, sub_smul, mul_smul, sum_sub_distrib, ← smul_sum]; /-> ⊢ f - (∑ x, y ↑x • bb ↑x - c • ∑ x, z ↑x • bb ↑x + c • bb n) = f - ∑ i, y ↑i • bb ↑i - c • (bb n - ∑ i, z ↑i • bb ↑i) -/ module]
    --> ⊢ (TT (bb l)) (e - c • d) = 0
    rcases Nat.lt_succ_iff_lt_or_eq.1 h with h | rfl; /-> h : l < n -/ exact o l h
    --> H : ∀ (f : SS), ∃ y, ∀ l_1 < l, (TT (bb l_1)) (f - lc l bb y) = 0;  a : ∀ l_1 < l, (TT (bb l_1)) e = 0
    --> he : e = f - lc l bb y;  b : ∀ l_1 < l, (TT (bb l_1)) d = 0;  hd : d = bb l - lc l bb z
    --> o : ∀ l_1 < l, (TT (bb l_1)) (e - c • d) = 0;  h : l < l + 1
    generalize e-c•d = w at *
    --> w : SS;  hc : (TT d) w = 0;  o : ∀ l_1 < l, (TT (bb l_1)) w = 0  ⊢ (TT (bb l)) w = 0
    rwa [hd, TT_c, map_sub, lc_l, sum_eq_zero fun i m => by rw [TT_c, o i (mem_range.1 m), mul_zero], sub_zero, TT_c] at hc
def ob (l : ℕ) := lc (l+1) bb (Cq l)
lemma TT_ob (i j) : TT (ob i) (ob j) = Tq i j := by simp only [ob, lc_b, TT_bb]; /-> ⊢ ∑ x ∈ range (i + 1), Cq i x * ∑ x_1 ∈ range (j + 1), Cq j x_1 * Tm x x_1 = Tq i j -/ rfl
def Ort (e : SS) := ∀ l < N2, TT (bb l) e = 0
lemma pyth {e : SS} {n v} (h : ∀ l < n, TT (v l) e = 0) (y) : TT (e+lc n v y) (e+lc n v y) = TT e e+Bf n n (fun i j => TT (v i) (v j)) y y := by
  have : TT e (lc n v y) = 0 := by rw [lc_l]; /-> ⊢ ∑ i ∈ range n, y i * (TT e) (v i) = 0 -/ exact sum_eq_zero fun i m => by rw [TT_c, h i (mem_range.1 m), mul_zero]
  simp only [map_add, LinearMap.add_apply, TT_c (lc _ _ _) e, this, lc_b, Bf]; /-> ⊢ (TT e) e + 0 + (0 + ∑ i ∈ range n, y i * ∑ j ∈ range n, y j * (TT (v i)) (v j)) = (TT e) e + ∑ i ∈ range n, y i * ∑ j ∈ range n, y j * (TT (v i)) (v j) -/ ring
lemma ty3 (A) : ty A < 3 := by unfold ty; /-> ⊢ (if A < 10 then A % 2 else 2) < 3 -/ split_ifs <;> omega
lemma Z0 (t) : 0 < Zt t := by unfold Zt; /-> ⊢ 0 < ↑(if t = 0 then 7 else if t = 1 then 6 else 1) -/ split_ifs <;> norm_num
lemma ganti {n} {w a : ℕ → ℝ} (h : ∀ k < n, 0 ≤ w k ∧ 0 ≤ a k) : (Antitone fun x => ∑ k ∈ range n, w k*exp (-a k*x)) ∧ ∀ x, 0 ≤ ∑ k ∈ range n, w k*exp (-a k*x) :=
  ⟨fun x y l => rle fun k m => mul_le_mul_of_nonneg_left (exp_le_exp.2 (by nlinarith [(h k m).2])) (h k m).1, fun x => sum_nonneg fun k m => mul_nonneg (h k (mem_range.1 m)).1 (exp_pos _).le⟩
def WW (x : Space) := ∑ A ∈ range 15, (w0+rf 2 (ty A) (‖x-Rn A‖^2))-kap
def bbox (n : ℕ) := bx (fun k => ed (lo n k)) (fun k => ed (hi n k))
lemma bi_box (n) : BI (bbox n) := bi_bx _ _
lemma box_c (n x) : bbox n x = 0 ∨ bbox n x = 1 ∧ ∀ k : Fin 3, ed (lo n k) < x k ∧ x k ≤ ed (hi n k) := by rw [bbox, bx_eq]; split_ifs with h; /-> h : ∀ (k : Fin 3), ed (lo n ↑k) < x.ofLp k ∧ x.ofLp k ≤ ed (hi n ↑k)  ⊢ 1 = 0 ∨ 1 = 1 ∧ ∀ (k : Fin 3), ed (lo n ↑k) < x.ofLp k ∧ x.ofLp k ≤ ed (hi n ↑k) -/ exacts [.inr ⟨rfl,h⟩, .inl rfl]
def cel (n : ℕ) := fn ((bi_box n).cmul (cm n))
lemma vol_eq (n) : vol n = ∏ k : Fin 3, (ed (hi n k)-ed (lo n k)) := prod_range _
def s3 (a b c k : ℕ) := if k = 0 then a else if k = 1 then b else c
def sbx (n a b c : ℕ) := bx (fun k => sube n k (s3 a b c k)) (fun k => sube n k (s3 a b c k+1))
lemma sube_d (n k i) : sube n k (i+1)-sube n k i = (ed (hi n k)-ed (lo n k))/6 := by simp [sube]; /-> ⊢ (↑i + 1) * ((ed (hi n k) - ed (lo n k)) / 6) - ↑i * ((ed (hi n k) - ed (lo n k)) / 6) = (ed (hi n k) - ed (lo n k)) / 6 -/ ring
lemma sbx_vol {n} (o : ∀ k : Fin 3, ed (lo n k) < ed (hi n k)) (a b c) : Has (sbx n a b c) (vol n/216) :=
  (bx_vol (l := fun k => sube n k (s3 a b c k)) (h := fun k => sube n k (s3 a b c k+1)) fun k => by linarith [o k, sube_d n k (s3 a b c k)]).cg (fun _ => rfl) (by simp only [sube_d, vol_eq, Fin.prod_univ_three]; /-> ⊢ (ed (hi n ↑0) - ed (lo n ↑0)) * (ed (hi n ↑1) - ed (lo n ↑1)) * (ed (hi n ↑2) - ed (lo n ↑2)) / 216 = (ed (hi n ↑0) - ed (lo n ↑0)) / 6 * ((ed (hi n ↑1) - ed (lo n ↑1)) / 6) * ((ed (hi n ↑2) - ed (lo n ↑2)) / 6) -/ ring)
lemma sbx_sum {n} (o : ∀ k : Fin 3, ed (lo n k) < ed (hi n k)) (x) : bbox n x = ∑ a ∈ range 6, ∑ b ∈ range 6, ∑ c ∈ range 6, sbx n a b c x := by
  have i {a b : ℝ} (h : a < b) (x) : iv a b x = (if x ≤ b then 1 else 0)-if x ≤ a then 1 else 0 := by unfold iv; /-> ⊢ (if a < x ∧ x ≤ b then 1 else 0) = (if x ≤ b then 1 else 0) - if x ≤ a then 1 else 0 -/ grind
  have e (k : Fin 3) (x) : iv (ed (lo n k)) (ed (hi n k)) x = ∑ a ∈ range 6, iv (sube n k a) (sube n k (a+1)) x := by
    rw [rcg fun a _ => i (by linarith [o k, sube_d n k a]) x, sum_range_sub fun a => if x ≤ sube n k a then (1:ℝ) else 0, i (o k), show sube n k 6 = ed (hi n k) by simp [sube]; ring, show sube n k 0 = ed (lo n k) by simp [sube]]
  simp only [bbox, sbx, bx, e]; /-> ⊢ ∏ x_1, ∑ a ∈ range 6, iv (sube n (↑x_1) a) (sube n (↑x_1) (a + 1)) (x.ofLp x_1) = ∑ x_1 ∈ range 6, ∑ x_2 ∈ range 6, ∑ c ∈ range 6, ∏ x_3, iv (sube n (↑x_3) (s3 x_1 x_2 c ↑x_3)) (sube n (↑x_3) (s3 x_1 x_2 c ↑x_3 + 1)) (x.ofLp x_3) -/ simp [Fin.prod_univ_three, s3, ← mul_sum, ← sum_mul]
lemma Kb_c (i j) : Kb i j = Kb j i := by unfold Kb; /-> ⊢ (if j ≤ i then Kb0 i j else Kb0 j i) = if i ≤ j then Kb0 j i else Kb0 i j -/ grind
section
variable (F : Facts)
include F
lemma proj {e} (o : Ort e) {t : ℝ} (t0 : 0 < t) {L : ℕ → Space → ℝ} (b : ∀ i, BI (L i)) {G : ℕ → ℕ → ℝ} (g : ∀ i j, Cl (L i) (L j) (G i j)) (n) (x : ℕ → ℝ) :
    2*∑ i ∈ range n, x i*fn (b i) e ≤ t*TT e e+(Bf n n G x x/(2*π)-0.99998*∑ l ∈ range N2, (∑ i ∈ range n, x i*fn (b i) (ob l))^2)/t := by
  replace o (l) (h : l < N2) : TT (ob l) e = 0 := by rw [TT_c, ob, lc_l]; /-> ⊢ ∑ i ∈ range (l + 1), Cq l i * (TT e) (bb i) = 0 -/ exact sum_eq_zero fun i m => by rw [TT_c, o i (by rw [mem_range] at m; omega), mul_zero]
  have B := BI.sum (range n) fun i _ => (b i).cmul (x i)
  --> B : BI fun x_1 => ∑ i ∈ range n, x i * L i x_1
  have E (f) : ∑ i ∈ range n, x i*fn (b i) f = fn B f := (HasM.rs n fun i _ => (has_fn _ f).mul _).eq (has_fn _ _) fun _ => by sring
  simp only [E]
  --> ⊢ 2 * (fn B) e ≤ t * (TT e) e + (Bf n n G x x / (2 * π) - 0.99998 * ∑ x_1 ∈ range N2, (fn B) (ob x_1) ^ 2) / t
  have A := green B (d := Bf n n G x x) (Cl.sl _ fun i _ => .ml _ (.sr _ fun j _ => .mr _ (g i j))) ((0.99998:ℝ)•((t/0.99998)•e+lc N2 ob fun l => fn B (ob l)))
  --> A : 2 * (fn B) (0.99998 • ((t / 0.99998) • e + lc N2 ob fun l => (fn B) (ob l))) ≤ (TT (0.99998 • ((t / 0.99998) • e + lc N2 ob fun l => (fn B) (ob l)))) (0.99998 • ((t / 0.99998) • e + lc N2 ob fun l => (fn B) (ob l))) + Bf n n G x x / (2 * π)
  have C := Bf_psd (f5 F) fun l => fn B (ob l)
  --> C : 0 ≤ Bf N2 N2 (fun i j => dl i j 1 - 0.99998 * Tq i j) (fun l => (fn B) (ob l)) fun l => (fn B) (ob l)
  rw [Bf_sub, Bf_mul, Bf_dl] at C
  --> C : 0 ≤ ∑ i ∈ range N2, 1 * (fn B) (ob i) ^ 2 - 0.99998 * Bf N2 N2 Tq (fun l => (fn B) (ob l)) fun l => (fn B) (ob l)
  simp only [map_smul, LinearMap.smul_apply] at A
  --> A : 2 * 0.99998 • (fn B) … ≤ 0.99998 • 0.99998 • (TT …) … + Bf n n G x x / (2 * π)
  rw [pyth fun l h => by simp [o l h]] at A
  --> A : … ≤ 0.99998 • 0.99998 • ((TT ((t / 0.99998) • e)) ((t / 0.99998) • e) + Bf N2 N2 (fun i j => (TT (ob i)) (ob j)) (fun l => (fn B) (ob l)) fun l => (fn B) (ob l)) + Bf n n G x x / (2 * π)
  simp only [map_add, map_smul, LinearMap.smul_apply, lc_l, TT_ob, smul_eq_mul, ← sq, one_mul] at A C
  --> A : 2 * (0.99998 * (t / 0.99998 * (fn B) e + ∑ x_1 ∈ range N2, (fn B) (ob x_1) ^ 2)) ≤ 0.99998 * (0.99998 * (t / 0.99998 * (t / 0.99998 * (TT e) e) + Bf N2 N2 (fun i j => Tq i j) (fun l => (fn B) (ob l)) fun l => (fn B) (ob l))) + Bf n n G x x / (2 * π)
  --> C : 0 ≤ ∑ x_1 ∈ range N2, (fn B) (ob x_1) ^ 2 - …
  rw [← sub_le_iff_le_add', le_div_iff₀ t0]; change _ ≤ _*(_*(_+Bf _ _ Tq _ _))+_ at A
  --> A : … ≤ 0.99998 * (0.99998 * (… + Bf N2 N2 Tq (fun l => (fn B) (ob l)) fun l => (fn B) (ob l))) + Bf n n G x x / (2 * π)
  --> ⊢ (2 * (fn B) e - t * (TT e) e) * t ≤ Bf n n G x x / (2 * π) - 0.99998 * ∑ x_1 ∈ range N2, (fn B) (ob x_1) ^ 2
  norm_num at A C ⊢; /-> A : 2 * (49999 / 50000 * (t / (49999 / 50000) * (fn B) e + …)) ≤ 49999 / 50000 * (49999 / 50000 * (t / (49999 / 50000) * (t / (49999 / 50000) * (TT e) e) + …)) + Bf n n G x x / (2 * π);  C : (49999 / 50000 * …) ≤ ∑ x_1 ∈ range N2, (fn B) (ob x_1) ^ 2  ⊢ (2 * (fn B) e - t * (TT e) e) * t ≤ Bf n n G x x / (2 * π) - 49999 / 50000 * … -/ linarith
lemma rf_p {w t} (a : w < 3) (b : t < 3) : Antitone (rf w t) ∧ ∀ x, 0 ≤ rf w t x := ganti (f1 F w a t b)
lemma scr_eq {t} (b : t < 3) (x) : scr t x = ∑ m ∈ range 4, qq t m*KK (qs t m+1) x := rcg fun m h => by rw [Kf_eq (by linarith [(f0 F t b m h).2])]
lemma radial {t} (h : t < 3) {r : ℝ} (r0 : 0 < r) (c d : ℝ) : (Zt t/r-scr t (r^2))*(c+d)^2 ≤
    (Zt t/r-scr t (r^2)+(e0+rf 1 t (r^2)))*c^2+2*rf 0 t (r^2)*c*d+(w0+rf 2 t (r^2)+eps t/r^2)*d^2 := by
  obtain ⟨ua,u0⟩ := rf_p F (w := 0) (by simp) h; obtain ⟨Ea,E0⟩ := rf_p F (w := 1) (by simp) h; obtain ⟨Wa,W0⟩ := rf_p F (w := 2) (by simp) h
  --> ua : Antitone (rf 0 t);  u0 : ∀ (x : ℝ), 0 ≤ rf 0 t x;  Ea : Antitone (rf 1 t)
  --> E0 : ∀ (x : ℝ), 0 ≤ rf 1 t x;  Wa : Antitone (rf 2 t);  W0 : ∀ (x : ℝ), 0 ≤ rf 2 t x
  have sa : Antitone (scr t) := fun x y l => by simp only [scr_eq F h]; /-> x y : ℝ;  l : x ≤ y  ⊢ ∑ m ∈ range 4, qq t m * KK (qs t m + 1) y ≤ ∑ m ∈ range 4, qq t m * KK (qs t m + 1) x -/ exact rle fun m k => mul_le_mul_of_nonneg_left (KK_anti _ l) (f0 F t h m k).1
  have s0 (x) : 0 ≤ scr t x := by rw [scr_eq F h]; /-> ⊢ 0 ≤ ∑ m ∈ range 4, qq t m * KK (qs t m + 1) x -/ exact sum_nonneg fun m k => mul_nonneg (f0 F t h m (mem_range.1 k)).1 (KK0 _ _)
  obtain ⟨e0p,w0p,g0⟩ := f2 F; obtain ⟨ep,A,B⟩ := f4 F t h; have z := Z0 t
  --> e0p : 0 < e0;  w0p : 0 < w0;  g0 : ∀ i < nr + 1, 0 < rg i;  ep : 0 < eps t
  --> A : (Zt t + (scr t 0 + rf 0 t 0) * rg 0) ^ 2 ≤ (e0 + rf 1 t (rg 0 ^ 2)) * (eps t - Zt t * rg 0)
  --> B : (Zt t / rg nr + scT t nr + uT t nr) ^ 2 ≤ e0 * (w0 - Zt t / rg nr);  z : 0 < Zt t
  have key {D E W : ℝ} (H : D^2 ≤ E*W) (p : 0 < E) (x y w : ℝ) (a : -D ≤ x) (b : x ≤ D) (e : E ≤ y) (f : W ≤ w) : 2*x*c*d ≤ y*c^2+w*d^2 := by
    grw [← e, ← f]; refine le_of_mul_le_mul_left ?_ p
    --> ⊢ E * (2 * x * c * d) ≤ E * (E * c ^ 2 + W * d ^ 2)
    linear_combination sq_nonneg (E*c-x*d)+d^2*((sq_le_sq' a b).trans H)
  suffices 2*(Zt t/r-scr t (r^2)-rf 0 t (r^2))*c*d ≤ (e0+rf 1 t (r^2))*c^2+(w0+rf 2 t (r^2)+eps t/r^2-(Zt t/r-scr t (r^2)))*d^2 by linarith
  have := s0 (r^2); have := u0 (r^2); have := W0 (r^2); have := E0 (r^2); have := div_pos z r0
  --> this✝³ : 0 ≤ scr t (r ^ 2);  this✝² : 0 ≤ rf 0 t (r ^ 2);  this✝¹ : 0 ≤ rf 2 t (r ^ 2)
  --> this✝ : 0 ≤ rf 1 t (r ^ 2);  this : 0 < Zt t / r
  rcases le_or_gt r (rg 0) with l | l
  --> l : r ≤ rg 0
  · have := E0 (rg 0^2); have := s0 0; have := u0 0; have := sa (sq_nonneg r); have := ua (sq_nonneg r); have := Ea (pow_le_pow_left₀ r0.le l 2)
    --> this✝⁴ : 0 ≤ rf 1 t (rg 0 ^ 2);  this✝³ : 0 ≤ scr t 0;  this✝² : 0 ≤ rf 0 t 0
    --> this✝¹ : scr t (r ^ 2) ≤ scr t 0;  this✝ : rf 0 t (r ^ 2) ≤ rf 0 t 0
    --> this : rf 1 t (rg 0 ^ 2) ≤ rf 1 t (r ^ 2)
    refine key (D := Zt t/r+(scr t 0+rf 0 t 0)) (E := e0+rf 1 t (rg 0^2)) (W := eps t/r^2-Zt t/r) ?_ ?_ _ _ _ ?_ ?_ ?_ ?_
    --> ⊢ (Zt t / r + (scr t 0 + rf 0 t 0)) ^ 2 ≤ (e0 + rf 1 t (rg 0 ^ 2)) * (eps t / r ^ 2 - Zt t / r)
    · have : (Zt t+(scr t 0+rf 0 t 0)*r)^2 ≤ (e0+rf 1 t (rg 0^2))*(eps t-Zt t*r) := le_trans (by gcongr) (A.trans (by gcongr))
      field_simp; /-> ⊢ (Zt t + r * (scr t 0 + rf 0 t 0)) ^ 2 ≤ (e0 + rf 1 t (rg 0 ^ 2)) * (eps t - Zt t * r) -/ linarith
    --> ⊢ 0 < e0 + rf 1 t (rg 0 ^ 2)
    all_goals linarith
  --> l : rg 0 < r
  rcases le_or_gt r (rg nr) with m | m
  --> m : r ≤ rg nr
  · obtain ⟨i,k,a,b⟩ := grid rg nr l m
    --> i : ℕ;  k : i < nr;  a : rg i < r;  b : r ≤ rg (i + 1)
    have p := g0 i (by omega); have a2 := pow_le_pow_left₀ p.le a.le 2; have b2 := pow_le_pow_left₀ r0.le b 2
    --> p : 0 < rg i;  a2 : rg i ^ 2 ≤ r ^ 2;  b2 : r ^ 2 ≤ rg (i + 1) ^ 2
    have : Zt t/r ≤ Zt t/rg i := by gcongr
    have : Zt t/rg (i+1) ≤ Zt t/r := by gcongr
    have : eps t/rg (i+1)^2 ≤ eps t/r^2 := by gcongr
    refine key (f3 F i k t h) ?_ _ _ _ (neg_le.1 (le_max_of_le_right ?_)) (le_max_of_le_left ?_) ?_ ?_ <;> (try simp only [vhi, uT, scT]) <;>
      linarith [sa a2, sa b2, ua a2, ua b2, Ea b2, Wa b2, E0 (rg (i+1)^2)]
  --> m : rg nr < r
  · have p := g0 nr (by omega); have a2 := pow_le_pow_left₀ p.le m.le 2
    --> p : 0 < rg nr;  a2 : rg nr ^ 2 ≤ r ^ 2
    have : Zt t/r ≤ Zt t/rg nr := by gcongr
    have : 0 ≤ eps t/r^2 := by positivity
    simp only [uT, scT] at B
    --> B : (Zt t / rg nr + scr t (rg nr ^ 2) + rf 0 t (rg nr ^ 2)) ^ 2 ≤ e0 * (w0 - Zt t / rg nr)
    refine key B e0p _ _ _ ?_ ?_ ?_ ?_ <;> linarith [sa a2, ua a2]
lemma WW_bi (f : SS) : BI fun x => f x*f x*WW x := ((sbi f).mul (sbi f)).bmul (by unfold WW rf; fun_prop) ⟨∑ A ∈ range 15, (|w0|+rf 2 (ty A) 0)+|kap|, fun x => by
  --> ⊢ |WW x| ≤ ∑ A ∈ range 15, (|w0| + rf 2 (ty A) 0) + |kap|
  refine (abs_sub _ _).trans (add_le_add ((abs_sum_le_sum_abs _ _).trans (rle fun A _ => (abs_add_le _ _).trans ?_)) le_rfl)
  --> A : ℕ;  x✝ : A < 15  ⊢ |w0| + |rf 2 (ty A) (‖x - Rn A‖ ^ 2)| ≤ |w0| + rf 2 (ty A) 0
  have := rf_p F (w := 2) (by simp) (ty3 A); rw [abs_of_nonneg (this.2 _)]; /-> this : Antitone (rf 2 (ty A)) ∧ ∀ (x : ℝ), 0 ≤ rf 2 (ty A) x  ⊢ |w0| + rf 2 (ty A) (‖x - Rn A‖ ^ 2) ≤ |w0| + rf 2 (ty A) 0 -/ linarith [this.1 (sq_nonneg ‖x-Rn A‖)]⟩
lemma WW_le {x : Space} {d : ℕ → ℝ} (h : ∀ A < 15, d A ≤ ‖x-Rn A‖^2) : WW x ≤ ∑ A ∈ range 15, (w0+rf 2 (ty A) (d A))-kap :=
  sub_le_sub_right (rle fun A k => add_le_add le_rfl ((rf_p F (by simp) (ty3 A)).1 (h A k))) _
lemma WW_box (l u : ℕ → ℝ) (x : Space) (h : ∀ k : Fin 3, l k < x k ∧ x k ≤ u k) : WW x ≤ ∑ A ∈ range 15, (w0+rf 2 (ty A) (∑ k ∈ range 3, max 0 (max (l k-rc A k) (rc A k-u k))^2))-kap := WW_le F fun A _ => by
  --> ⊢ ∑ k ∈ range 3, max 0 (max (l k - rc A k) (rc A k - u k)) ^ 2 ≤ ‖x - Rn A‖ ^ 2
  rw [nsq, sum_range]; refine sum_le_sum fun k _ => ?_
  --> k : Fin 3;  x✝ : k ∈ univ
  --> ⊢ max 0 (max (l ↑k - rc A ↑k) (rc A ↑k - u ↑k)) ^ 2 ≤ (x - Rn A).ofLp k ^ 2
  rw [← sq_abs ((x-Rn A) k)]; refine pow_le_pow_left₀ (le_max_left _ _) ?_ 2
  --> ⊢ max 0 (max (l ↑k - rc A ↑k) (rc A ↑k - u ↑k)) ≤ |(x - Rn A).ofLp k|
  change _ ≤ |x k-rc A k|
  --> ⊢ max 0 (max (l ↑k - rc A ↑k) (rc A ↑k - u ↑k)) ≤ |x.ofLp k - rc A ↑k|
  refine max_le (abs_nonneg _) (max_le ?_ ?_) <;> linarith [(h k).1, (h k).2, le_abs_self (x k-rc A k), neg_abs_le (x k-rc A k)]
lemma bord {n} (h : n ≤ root) (k : Fin 3) : ed (lo n k) < ed (hi n k) := (f7 F n (by omega) k k.2).1
lemma tree (f : SS) : ∫ x, f x*f x*WW x ≤ th1*TT f f+∑ i ∈ range nc, cel i f^2 := by
  obtain ⟨t1,t2,nr,r0,r1,rb,ro⟩ := f6 F
  --> t1 : 0 < th1;  t2 : 0 < th2;  nr : nc ≤ root;  r0 : ca root = 0;  r1 : cz root = nc
  --> rb : ∀ k < 3, ed (lo root k) = -30 ∧ ed (hi root k) = 30
  --> ro : ∑ A ∈ range 15, (w0 + rf 2 (ty A) 400) ≤ kap
  have db : BI fun x => ∑ k, dd k f x*dd k f x := BI.sum _ fun k _ => (sbi _).mul (sbi _)
  have d0 (x) : 0 ≤ th1*∑ k, dd k f x*dd k f x := mul_nonneg t1.le (sum_nonneg fun _ _ => mul_self_nonneg _)
  let g x := f x*f x*WW x+(-th1/2)*∑ k, dd k f x*dd k f x
  have I (n) : Has _ (∫ x, bbox n x*g x) := ((bi_box n).mul ((WW_bi F f).add (db.cmul (-th1/2)))).i.has
  --> I : ∀ (n : ℕ), Has (fun x => bbox n x * (f x * f x * WW x + -th1 / 2 * ∑ k, ((dd k) f) x * ((dd k) f) x)) (∫ (x : Space), bbox n x * g x)
  have S (n) (x : Space) (h : ∀ k : Fin 3, ed (lo n k) < x k ∧ x k ≤ ed (hi n k)) : WW x ≤ Wsup n := WW_box F (fun k => ed (lo n k)) (fun k => ed (hi n k)) x h
  have T (n) : n ≤ root → ∫ x, bbox n x*g x ≤ ∑ i ∈ range (cz n), cel i f^2-∑ i ∈ range (ca n), cel i f^2 := by
    induction n using Nat.strong_induction_on with | _ n H => ?_
    --> H : ∀ m < n, m ≤ root → ∫ (x : Space), bbox m x * g x ≤ ∑ i ∈ range (cz m), (cel i) f ^ 2 - ∑ i ∈ range (ca m), (cel i) f ^ 2
    intro h
    --> h : n ≤ root
    rcases f9 F n (by omega) with c | ⟨-,a,b⟩ | ⟨a3,c0,c1,p,q,r,s,t⟩
    --> c : n < nc
    · obtain ⟨a,b,m,U0,hU,w,c⟩ := f8 F n c
      --> a : ca n = n;  b : cz n = n + 1;  m : 0 < cm n;  U0 : 0 < cu n
      --> hU : ∀ a < 6, ∀ b < 6, ∀ c < 6, Wsub n a b c < cu n
      --> w : ∑ a ∈ range 6, ∑ b ∈ range 6, ∑ c ∈ range 6, (Wsub n a b c + (Wsub n a b c - cla n) ^ 2 / (cu n - Wsub n a b c)) ≤ 216 * cm n ^ 2 * vol n
      --> c : ∀ k < 3, cu n / (th1 / 2) * (ed (hi n k) - ed (lo n k)) ^ 2 < π ^ 2
      have v : 0 < vol n := by rw [vol_eq]; /-> ⊢ 0 < ∏ k, (ed (hi n ↑k) - ed (lo n ↑k)) -/ exact prod_pos fun k _ => sub_pos.2 (bord F h k)
      have P := poinB (bord F h) (c := cu n/(th1/2)) (by positivity) (fun k => c k k.2) f
      --> P : ∫ (x : Space), bx (fun k => ed (lo n ↑k)) (fun k => ed (hi n ↑k)) x * (f x * f x) ≤ (fn ⋯) f ^ 2 / ∏ k, (ed (hi n ↑k) - ed (lo n ↑k)) + 1 / (cu n / (th1 / 2)) * ∫ (x : Space), bx (fun k => ed (lo n ↑k)) (fun k => ed (hi n ↑k)) x * ∑ k, ((dd k) f) x * ((dd k) f) x
      have e : cel n f = cm n*fn (bi_box n) f := (has_fn _ _).eq ((has_fn _ _).mul _) fun _ => mul_assoc _ _ _
      rw [← vol_eq] at P; rw [a, b, sum_range_succ, e]
      --> P : … ≤ (fn ⋯) f ^ 2 / vol n + …
      --> ⊢ ∫ (x : Space), bbox n x * g x ≤ ∑ x ∈ range n, (cel x) f ^ 2 + (cm n * (fn ⋯) f) ^ 2 - ∑ i ∈ range n, (cel i) f ^ 2
      change ∫ x, bbox n x*_ ≤ fn (bi_box n) f^2/_+_*∫ x, bbox n x*_ at P
      --> P : ∫ (x : Space), bbox n x * (f x * f x) ≤ (fn ⋯) f ^ 2 / vol n + 1 / (cu n / (th1 / 2)) * ∫ (x : Space), bbox n x * ∑ k, ((dd k) f) x * ((dd k) f) x
      obtain ⟨t,ht⟩ : ∃ t, fn (bi_box n) f = t*vol n := ⟨_, (div_mul_cancel₀ _ v.ne').symm⟩
      have V : Has (bbox n) (vol n) := vol_eq n ▸ bx_vol (bord F h)
      have K := (((((I n).add (((bi_box n).mul db).i.has.mul (th1/2))).sub (((bi_box n).mul ((sbi f).mul (sbi f))).i.has.mul (cu n))).add ((has_fn (bi_box n) f).mul (2*t*(cu n-cla n)))).sub (V.mul (t^2*(cu n-2*cla n)))).le
        (HasM.rs 6 fun a _ => HasM.rs 6 fun b _ => HasM.rs 6 fun c _ => ((sbx_vol (bord F h) a b c).mul (t^2)).mul (Wsub n a b c+(Wsub n a b c-cla n)^2/(cu n-Wsub n a b c))) fun x => by
          --> x : Space
          --> ⊢ bbox n x * (f x * f x * WW x + -th1 / 2 * ∑ k, ((dd k) f) x * ((dd k) f) x) + th1 / 2 * (bbox n x * ∑ k, ((dd k) f) x * ((dd k) f) x) - cu n * (bbox n x * (f x * f x)) + 2 * t * (cu n - cla n) * (bbox n x * f x) - t ^ 2 * (cu n - 2 * cla n) * bbox n x ≤ ∑ i ∈ range 6, ∑ i_1 ∈ range 6, ∑ i_2 ∈ range 6, (Wsub n i i_1 i_2 + (Wsub n i i_1 i_2 - cla n) ^ 2 / (cu n - Wsub n i i_1 i_2)) * (t ^ 2 * sbx n i i_1 i_2 x)
          refine le_trans (b := bbox n x*(f x^2*WW x-cu n*(f x-t)^2-2*cla n*t*(f x-t))) (le_of_eq (by ring)) ?_
          --> ⊢ bbox n x * (f x ^ 2 * WW x - cu n * (f x - t) ^ 2 - 2 * cla n * t * (f x - t)) ≤ …
          rw [sbx_sum (bord F h)]; simp only [sum_mul]; refine rle fun a ha => rle fun b hb => rle fun c hc => ?_
          --> a : ℕ;  ha : a < 6;  b : ℕ;  hb : b < 6;  c : ℕ;  hc : c < 6
          --> ⊢ sbx n a b c x * … ≤ (Wsub n a b c + (Wsub n a b c - cla n) ^ 2 / (cu n - Wsub n a b c)) * (t ^ 2 * sbx n a b c x)
          rw [sbx, bx_eq]; split_ifs with k; swap; /-> k : ¬∀ (k : Fin 3), sube n (↑k) (s3 a b c ↑k) < x.ofLp k ∧ x.ofLp k ≤ sube n (↑k) (s3 a b c ↑k + 1)  ⊢ 0 * … ≤ … * (t ^ 2 * 0) -/ simp
          --> k : ∀ (k : Fin 3), sube n (↑k) (s3 a b c ↑k) < x.ofLp k ∧ x.ofLp k ≤ sube n (↑k) (s3 a b c ↑k + 1)
          --> ⊢ 1 * … ≤ … * (t ^ 2 * 1)
          have q : WW x ≤ Wsub n a b c := WW_box F (fun k => sube n k (s3 a b c k)) (fun k => sube n k (s3 a b c k+1)) x k
          have p := sub_pos.2 (hU a ha b hb c hc)
          --> p : 0 < cu n - Wsub n a b c
          linear_combination (norm := (apply le_of_eq; field_simp; ring)) f x^2*q+div_nonneg (sq_nonneg ((cu n-Wsub n a b c)*(f x-t)-(Wsub n a b c-cla n)*t)) p.le
      --> K : (((∫ (x : Space), bbox n x * g x) + th1 / 2 * ∫ (x : Space), bbox n x * ∑ k, ((dd k) f) x * ((dd k) f) x) - cu n * ∫ (x : Space), bbox n x * (f x * f x)) + 2 * t * (cu n - cla n) * (fn ⋯) f - t ^ 2 * (cu n - 2 * cla n) * vol n ≤ ∑ i ∈ range 6, ∑ i_1 ∈ range 6, ∑ i_2 ∈ range 6, (Wsub n i i_1 i_2 + (Wsub n i i_1 i_2 - cla n) ^ 2 / (cu n - Wsub n i i_1 i_2)) * (t ^ 2 * (vol n / 216))
      simp only [← sum_mul] at K; rw [ht] at K P ⊢
      --> P : … ≤ (t * vol n) ^ 2 / vol n + …
      --> K : … + 2 * t * (cu n - cla n) * (t * vol n) - t ^ 2 * (cu n - 2 * cla n) * vol n ≤ (∑ i ∈ range 6, ∑ i_1 ∈ range 6, ∑ i_2 ∈ range 6, …) * (t ^ 2 * (vol n / 216))
      --> ⊢ ∫ (x : Space), bbox n x * g x ≤ ∑ x ∈ range n, (cel x) f ^ 2 + (cm n * (t * vol n)) ^ 2 - ∑ i ∈ range n, (cel i) f ^ 2
      generalize (∫ x, bbox n x*∑ k, dd k f x*dd k f x) = J at K P
      --> J : ℝ
      --> K : ((∫ (x : Space), bbox n x * g x) + th1 / 2 * J - …) + … - t ^ 2 * (cu n - 2 * cla n) * vol n ≤ …
      --> P : ∫ (x : Space), bbox n x * (f x * f x) ≤ (t * vol n) ^ 2 / vol n + 1 / (cu n / (th1 / 2)) * J
      generalize (∫ x, bbox n x*(f x*f x)) = J2 at K P
      --> J2 : ℝ;  K : … - cu n * J2 + … - t ^ 2 * (cu n - 2 * cla n) * vol n ≤ …
      --> P : J2 ≤ (t * vol n) ^ 2 / vol n + 1 / (cu n / (th1 / 2)) * J
      generalize (∫ x, bbox n x*g x) = J3 at K ⊢
      --> J3 : ℝ;  K : J3 + th1 / 2 * J - cu n * J2 + … - t ^ 2 * (cu n - 2 * cla n) * vol n ≤ …
      --> ⊢ J3 ≤ ∑ x ∈ range n, (cel x) f ^ 2 + (cm n * (t * vol n)) ^ 2 - ∑ i ∈ range n, (cel i) f ^ 2
      linear_combination (norm := (apply le_of_eq; field_simp; ring)) K+cu n*P+t^2*vol n/216*w
    --> a : ca n = cz n;  b : Wsup n ≤ 0
    · rw [a, sub_self]; refine (I n).le .zero fun x => ?_
      --> x : Space  ⊢ bbox n x * (f x * f x * WW x + -th1 / 2 * ∑ k, ((dd k) f) x * ((dd k) f) x) ≤ 0
      rcases box_c n x with z | ⟨z,k⟩ <;> rw [z]; /-> z : bbox n x = 0  ⊢ 0 * (f x * f x * WW x + -th1 / 2 * ∑ k, ((dd k) f) x * ((dd k) f) x) ≤ 0 -/ simp
      --> z : bbox n x = 1;  k : ∀ (k : Fin 3), ed (lo n ↑k) < x.ofLp k ∧ x.ofLp k ≤ ed (hi n ↑k)
      --> ⊢ 1 * (f x * f x * WW x + -th1 / 2 * ∑ k, ((dd k) f) x * ((dd k) f) x) ≤ 0
      linear_combination f x^2*((S n x k).trans b)+d0 x/2
    --> a3 : ax n < 3;  c0 : ch n 0 < n;  c1 : ch n 1 < n;  p : ca (ch n 0) = ca n
    --> q : cz (ch n 0) = ca (ch n 1);  r : cz (ch n 1) = cz n;  s : hi (ch n 0) (ax n) = lo (ch n 1) (ax n)
    --> t : ∀ k < 3, lo (ch n 0) k = lo n k ∧ hi (ch n 1) k = hi n k ∧ (k = ax n ∨ hi (ch n 0) k = hi n k ∧ lo (ch n 1) k = lo n k)
    · have A := H _ c0 (by omega); have B := H _ c1 (by omega)
      --> A : ∫ (x : Space), bbox (ch n 0) x * g x ≤ ∑ i ∈ range (cz (ch n 0)), (cel i) f ^ 2 - ∑ i ∈ range (ca (ch n 0)), (cel i) f ^ 2
      --> B : ∫ (x : Space), bbox (ch n 1) x * g x ≤ ∑ i ∈ range (cz (ch n 1)), (cel i) f ^ 2 - ∑ i ∈ range (ca (ch n 1)), (cel i) f ^ 2
      rw [p,q] at A; rw [r] at B
      --> A : … ≤ ∑ i ∈ range (ca (ch n 1)), (cel i) f ^ 2 - ∑ i ∈ range (ca n), (cel i) f ^ 2
      --> B : … ≤ ∑ i ∈ range (cz n), (cel i) f ^ 2 - …
      rw [(I n).eq ((I (ch n 0)).add (I (ch n 1))) fun x => ?_]; /-> ⊢ (∫ (x : Space), bbox (ch n 0) x * g x) + ∫ (x : Space), bbox (ch n 1) x * g x ≤ … -/ linarith
      --> x : Space
      --> ⊢ bbox n x * (f x * f x * WW x + -th1 / 2 * ∑ k, ((dd k) f) x * ((dd k) f) x) = bbox (ch n 0) x * (f x * f x * WW x + -th1 / 2 * ∑ k, ((dd k) f) x * ((dd k) f) x) + bbox (ch n 1) x * (f x * f x * WW x + -th1 / 2 * ∑ k, ((dd k) f) x * ((dd k) f) x)
      rw [← add_mul]; congr 1; symm
      --> ⊢ bbox (ch n 0) x + bbox (ch n 1) x = bbox n x
      have u := (f7 F (ch n 0) (by omega) _ a3).1; have v := (f7 F (ch n 1) (by omega) _ a3).1
      --> u : ed (lo (ch n 0) (ax n)) < ed (hi (ch n 0) (ax n))
      --> v : ed (lo (ch n 1) (ax n)) < ed (hi (ch n 1) (ax n))
      have w (k : Fin 3) (e : k ≠ ⟨ax n,a3⟩) := (t k k.2).2.2.resolve_left fun h => e (Fin.ext h)
      --> w : ∀ (k : Fin 3), k ≠ ⟨ax n, a3⟩ → hi (ch n 0) ↑k = hi n ↑k ∧ lo (ch n 1) ↑k = lo n ↑k
      unfold bbox bx
      --> ⊢ ∏ k, iv ((fun k => ed (lo (ch n 0) ↑k)) k) ((fun k => ed (hi (ch n 0) ↑k)) k) (x.ofLp k) + ∏ k, iv ((fun k => ed (lo (ch n 1) ↑k)) k) ((fun k => ed (hi (ch n 1) ↑k)) k) (x.ofLp k) = ∏ k, iv ((fun k => ed (lo n ↑k)) k) ((fun k => ed (hi n ↑k)) k) (x.ofLp k)
      refine prod_add_prod_eq (mem_univ (⟨ax n,a3⟩ : Fin 3)) ?_ (fun k _ e => by simp only [(t k k.2).1, (w k e).1]) (fun k _ e => by simp only [(t k k.2).2.1, (w k e).2])
      --> ⊢ iv ((fun k => ed (lo (ch n 0) ↑k)) ⟨ax n, a3⟩) ((fun k => ed (hi (ch n 0) ↑k)) ⟨ax n, a3⟩) (x.ofLp ⟨ax n, a3⟩) + iv ((fun k => ed (lo (ch n 1) ↑k)) ⟨ax n, a3⟩) ((fun k => ed (hi (ch n 1) ↑k)) ⟨ax n, a3⟩) (x.ofLp ⟨ax n, a3⟩) = iv ((fun k => ed (lo n ↑k)) ⟨ax n, a3⟩) ((fun k => ed (hi n ↑k)) ⟨ax n, a3⟩) (x.ofLp ⟨ax n, a3⟩)
      simp only [(t _ a3).1, (t _ a3).2.1, s, iv] at u v ⊢; clear * - u v; /-> u : ed (lo n (ax n)) < ed (lo (ch n 1) (ax n));  v : ed (lo (ch n 1) (ax n)) < ed (hi n (ax n))  ⊢ ((if ed (lo n (ax n)) < x.ofLp ⟨ax n, a3⟩ ∧ x.ofLp ⟨ax n, a3⟩ ≤ ed (lo (ch n 1) (ax n)) then 1 else 0) + if ed (lo (ch n 1) (ax n)) < x.ofLp ⟨ax n, a3⟩ ∧ x.ofLp ⟨ax n, a3⟩ ≤ ed (hi n (ax n)) then 1 else 0) = if ed (lo n (ax n)) < x.ofLp ⟨ax n, a3⟩ ∧ x.ofLp ⟨ax n, a3⟩ ≤ ed (hi n (ax n)) then 1 else 0 -/ grind
  have A := T root le_rfl; rw [r0, r1, sum_range_zero] at A
  --> A : ∫ (x : Space), bbox root x * g x ≤ ∑ i ∈ range nc, (cel i) f ^ 2 - 0
  have := ((WW_bi F f).i.has.sub ((has_TT f f).mul th1)).le (I root) fun x => by
    --> x : Space
    --> ⊢ f x * f x * WW x - th1 * (1 / 2 * ∑ k, ((dd k) f) x * ((dd k) f) x) ≤ bbox root x * (f x * f x * WW x + -th1 / 2 * ∑ k, ((dd k) f) x * ((dd k) f) x)
    rw [bbox, bx_eq]; split_ifs with h; /-> h : ∀ (k : Fin 3), ed (lo root ↑k) < x.ofLp k ∧ x.ofLp k ≤ ed (hi root ↑k)  ⊢ f x * f x * WW x - th1 * (1 / 2 * ∑ k, ((dd k) f) x * ((dd k) f) x) ≤ 1 * (f x * f x * WW x + -th1 / 2 * ∑ k, ((dd k) f) x * ((dd k) f) x) -/ linarith
    --> h : ¬∀ (k : Fin 3), ed (lo root ↑k) < x.ofLp k ∧ x.ofLp k ≤ ed (hi root ↑k)
    --> ⊢ f x * f x * WW x - th1 * (1 / 2 * ∑ k, ((dd k) f) x * ((dd k) f) x) ≤ 0 * (f x * f x * WW x + -th1 / 2 * ∑ k, ((dd k) f) x * ((dd k) f) x)
    obtain ⟨k,h⟩ := not_forall.1 h; simp only [(rb k k.2).1, (rb k k.2).2] at h
    --> k : Fin 3;  h : ¬(-30 < x.ofLp k ∧ x.ofLp k ≤ 30)
    have := WW_le F (x := x) (d := fun _ => 400) fun A m => by
      --> A : ℕ;  m : A < 15  ⊢ 400 ≤ ‖x - Rn A‖ ^ 2
      have : |rc A k| ≤ 10 := by unfold rc; split_ifs; /-> h✝ : ↑k = 0  ⊢ |nx A| ≤ 10 -/ all_goals (clear * - m; interval_cases A <;> norm_num [nx, ny, abs_le])
      obtain ⟨a,b⟩ := abs_le.1 this
      --> a : -10 ≤ rc A ↑k;  b : rc A ↑k ≤ 10
      rw [nsq]; refine le_trans ?_ (single_le_sum (fun _ _ => sq_nonneg _) (mem_univ k))
      --> ⊢ 400 ≤ (x - Rn A).ofLp k ^ 2
      change _ ≤ (x k-rc A k)^2
      --> ⊢ 400 ≤ (x.ofLp k - rc A ↑k) ^ 2
      have : x k-rc A k ≤ -20 ∨ 20 ≤ x k-rc A k := by clear * - a b h; grind
      rcases this with c | c <;> nlinarith only [c]
    --> this : WW x ≤ ∑ A ∈ range 15, (w0 + rf 2 (ty A) 400) - kap
    linear_combination f x^2*(this+ro)+d0 x/2
  --> this : (∫ (x : Space), f x * f x * WW x) - th1 * (TT f) f ≤ ∫ (x : Space), bbox root x * g x
  linarith
lemma kern {r : ℝ} (r0 : 0 < r) (r1 : r ≤ 104) : |1/r-kf (r^2)| ≤ 0.0005*kf (r^2)+9*exp (-(1/(1/10^14))*r^2)*(1/r) := by
  obtain ⟨p,a,b,c,d⟩ := f10 F
  --> p : ∀ t < nk, 0 ≤ kw t ∧ 0 < ka t;  a : kg 0 ≤ 1e-7;  b : 104 ≤ kg nkg;  c : 0 < kg 0
  --> d : kf 0 ≤ 39000000
  obtain ⟨A,P⟩ : Antitone kf ∧ ∀ x, 0 ≤ kf x := ganti fun k h => ⟨(p k h).1, (p k h).2.le⟩
  have := P (r^2); rw [abs_le]
  --> this : 0 ≤ kf (r ^ 2)
  --> ⊢ -(5e-4 * kf (r ^ 2) + …) ≤ 1 / r - kf (r ^ 2) ∧ 1 / r - kf (r ^ 2) ≤ 5e-4 * kf (r ^ 2) + 9 * rexp (-(1 / (1 / 10 ^ 14)) * r ^ 2) * (1 / r)
  rcases le_or_gt r (kg 0) with l | l
  --> l : r ≤ kg 0
  · have e : 3 ≤ 9*exp (-(1/(1/10^14))*r^2) := by
      have : exp (-1) ≤ exp (-(1/(1/10^14))*r^2) := exp_le_exp.2 (by nlinarith only [l,a,r0])
      linarith [exp_neg_one_gt_d9]
    have f : 10000000 ≤ 1/r := by rw [le_div_iff₀ r0]; /-> ⊢ 10000000 * r ≤ 1 -/ linarith
    have := mul_le_mul_of_nonneg_right e (one_div_pos.2 r0).le
    --> this : 3 * (1 / r) ≤ 9 * rexp (-(1 / (1 / 10 ^ 14)) * r ^ 2) * (1 / r)
    constructor <;> linarith [A (sq_nonneg r)]
  --> l : kg 0 < r
  · obtain ⟨i,k,u,v⟩ := grid kg nkg l (r1.trans b); obtain ⟨p,q,s⟩ := f11 F i k
    --> i : ℕ;  k : i < nkg;  u : kg i < r;  v : r ≤ kg (i + 1);  p : 0 < kg i
    --> q : 0.9995 * kf (kg i ^ 2) ≤ 1 / kg (i + 1);  s : 1 / kg i ≤ 1.0005 * kf (kg (i + 1) ^ 2)
    have : 0 ≤ 9*exp (-(1/(1/10^14))*r^2)*(1/r) := by positivity
    constructor <;> linarith [A (pow_le_pow_left₀ p.le u.le 2), A (pow_le_pow_left₀ r0.le v 2), one_div_le_one_div_of_le p u.le, one_div_le_one_div_of_le r0 v]
lemma boxG {i j} (a : i ≤ root) (b : j ≤ root) {G} (g : Cl (bbox i) (bbox j) G) : |G-Kb i j| ≤ 0.0005*Kb i j+0.0000000000006*(vol i+vol j) := by
  wlog h : j ≤ i generalizing i j
  --> this : ∀ {i j : ℕ}, i ≤ root → j ≤ root → Cl (bbox i) (bbox j) G → j ≤ i → |G - Kb i j| ≤ 5e-4 * Kb i j + 6e-13 * (vol i + vol j)
  --> h : ¬j ≤ i
  · rw [Kb_c, add_comm (vol i)]; /-> ⊢ |G - Kb j i| ≤ 5e-4 * Kb j i + 6e-13 * (vol j + vol i) -/ exact this b a g.sy (by omega)
  --> h : j ≤ i
  have K : Has (fun z : Space × Space => bbox i z.1*bbox j z.2*kf (‖z.1-z.2‖^2)) (Kb i j) :=
    (HasM.rs nk fun t m => (bx_bx (bord F a) (bord F b) ((f10 F).1 t m).2).mul (kw t)).cg (fun z => by unfold kf bbox; sring) (by simp only [Kb, Kb0, if_pos h, prod_range, FT])
  have s0 : (0:ℝ) < 1/10^14 := by norm_num
  have k1 : ms (1/10^14)*KK (1/10^14) 0 = 2*π/10^14 := by
    rw [ms, KK_z, pow_succ, sq_sqrt (by positivity), sqrt_mul pi_pos.le]; /-> ⊢ π * (1 / 10 ^ 14) * (√π * √(1 / 10 ^ 14)) * (2 / √π * (1 / √(1 / 10 ^ 14))) = 2 * π / 10 ^ 14 -/ field_simp
  have m := (bi_box i).m
  --> m : Measurable (bbox i)
  have S := tonelli (f := bbox i) (g := fun _ => 2*π/10^14) (ν := volume) (k := fun x y : Space => exp (-(1/(1/10^14))*‖x-y‖^2)*(1/‖x-y‖)) (((bx_vol (bord F a)).mul (2*π/10^14)).cg (fun _ => mul_comm _ _) rfl)
    (.of_forall fun x => ((has_c1 s0 x x).mul (ms (1/10^14))).cg (fun y => by rw [nn, gs, norm_sub_rev, ← mul_assoc, mul_div_cancel₀ _ (ms_pos s0).ne']) (by rw [← k1]; simp)) (fun _ _ => by positivity) (by fun_prop)
  --> S : HasM (volume.prod volume) (fun z => bbox i z.1 * (rexp (-(1 / (1 / 10 ^ 14)) * ‖z.1 - z.2‖ ^ 2) * (1 / ‖z.1 - z.2‖))) (2 * π / 10 ^ 14 * ∏ k, (ed (hi i ↑k) - ed (lo i ↑k)))
  rw [← vol_eq] at S
  --> S : HasM (volume.prod volume) … (2 * π / 10 ^ 14 * vol i)
  have v {n} (h : n ≤ root) : 0 < vol n := by rw [vol_eq]; exact prod_pos fun k _ => sub_pos.2 (bord F h k)
  have U := (K.mul 0.0005).add (S.mul 9)
  --> U : Has (fun x => 5e-4 * (bbox i x.1 * bbox j x.2 * kf (‖x.1 - x.2‖ ^ 2)) + 9 * (bbox i x.1 * (rexp (-(1 / (1 / 10 ^ 14)) * ‖x.1 - x.2‖ ^ 2) * (1 / ‖x.1 - x.2‖)))) (5e-4 * Kb i j + 9 * (2 * π / 10 ^ 14 * vol i))
  have := norm_integral_le_of_norm_le (f := fun z : Space × Space => bbox i z.1*bbox j z.2*(1/‖z.1-z.2‖)-bbox i z.1*bbox j z.2*kf (‖z.1-z.2‖^2)) U.i (aene2.mono fun z p => by
    --> z : Space × Space;  p : 0 < ‖z.1 - z.2‖
    --> ⊢ ‖bbox i z.1 * bbox j z.2 * (1 / ‖z.1 - z.2‖) - bbox i z.1 * bbox j z.2 * kf (‖z.1 - z.2‖ ^ 2)‖ ≤ 5e-4 * (bbox i z.1 * bbox j z.2 * kf (‖z.1 - z.2‖ ^ 2)) + 9 * (bbox i z.1 * (rexp (-(1 / (1 / 10 ^ 14)) * ‖z.1 - z.2‖ ^ 2) * (1 / ‖z.1 - z.2‖)))
    rcases box_c i z.1 with e | ⟨e,u⟩ <;> rw [e]; /-> e : bbox i z.1 = 0  ⊢ ‖0 * bbox j z.2 * (1 / ‖z.1 - z.2‖) - 0 * bbox j z.2 * kf (‖z.1 - z.2‖ ^ 2)‖ ≤ 5e-4 * (0 * bbox j z.2 * kf (‖z.1 - z.2‖ ^ 2)) + 9 * (0 * …) -/ simp
    --> e : bbox i z.1 = 1;  u : ∀ (k : Fin 3), ed (lo i ↑k) < z.1.ofLp k ∧ z.1.ofLp k ≤ ed (hi i ↑k)
    --> ⊢ ‖1 * bbox j z.2 * (1 / ‖z.1 - z.2‖) - 1 * bbox j z.2 * kf (‖z.1 - z.2‖ ^ 2)‖ ≤ 5e-4 * (1 * bbox j z.2 * kf (‖z.1 - z.2‖ ^ 2)) + 9 * (1 * …)
    rcases box_c j z.2 with e | ⟨e,w⟩ <;> rw [e]; simp; /-> e : bbox j z.2 = 0  ⊢ 0 ≤ rexp (-(10 ^ 14 * ‖z.1 - z.2‖ ^ 2)) * ‖z.1 - z.2‖⁻¹ -/ positivity
    --> e : bbox j z.2 = 1;  w : ∀ (k : Fin 3), ed (lo j ↑k) < z.2.ofLp k ∧ z.2.ofLp k ≤ ed (hi j ↑k)
    --> ⊢ ‖1 * 1 * (1 / ‖z.1 - z.2‖) - 1 * 1 * kf (‖z.1 - z.2‖ ^ 2)‖ ≤ 5e-4 * (1 * 1 * kf (‖z.1 - z.2‖ ^ 2)) + …
    simp only [one_mul, ← mul_assoc]; refine kern F p (le_of_sq_le_sq ?_ (by norm_num))
    --> ⊢ ‖z.1 - z.2‖ ^ 2 ≤ 104 ^ 2
    rw [nsq]; refine (sum_le_sum (g := fun _ => (60:ℝ)^2) fun k _ => ?_).trans (by norm_num)
    --> k : Fin 3;  x✝ : k ∈ univ  ⊢ (z.1 - z.2).ofLp k ^ 2 ≤ 60 ^ 2
    have c := (f7 F i (by omega) k k.2).2; have d := (f7 F j (by omega) k k.2).2
    --> c : -30 ≤ ed (lo i ↑k) ∧ ed (hi i ↑k) ≤ 30;  d : -30 ≤ ed (lo j ↑k) ∧ ed (hi j ↑k) ≤ 30
    rw [PiLp.sub_apply]; /-> ⊢ (z.1.ofLp k - z.2.ofLp k) ^ 2 ≤ 60 ^ 2 -/ apply sq_le_sq' <;> linarith [c.1,c.2,d.1,d.2,(u k).1,(u k).2,(w k).1,(w k).2])
  --> this : ‖∫ (x : Space × Space), bbox i x.1 * bbox j x.2 * (1 / ‖x.1 - x.2‖) - bbox i x.1 * bbox j x.2 * kf (‖x.1 - x.2‖ ^ 2)‖ ≤ ∫ (x : Space × Space), 5e-4 * (bbox i x.1 * bbox j x.2 * kf (‖x.1 - x.2‖ ^ 2)) + 9 * (bbox i x.1 * (rexp (-(1 / (1 / 10 ^ 14)) * ‖x.1 - x.2‖ ^ 2) * (1 / ‖x.1 - x.2‖)))
  rw [U.e, (g.sub K).e] at this
  --> this : ‖G - Kb i j‖ ≤ 5e-4 * Kb i j + 9 * (2 * π / 10 ^ 14 * vol i)
  exact this.trans (by nlinarith only [v a, v b, pi_lt_d2])
lemma cells {e} (o : Ort e) (y) : ∑ i ∈ range nc, cel i (e+lc Nd (fun j => bb (N1+j)) y)^2 ≤ th2*TT e e+Bf Nd Nd Wc y y := by
  obtain ⟨-,t2,nr,-⟩ := f6 F
  --> t2 : 0 < th2;  nr : nc ≤ root
  obtain ⟨z,hz⟩ : ∃ z : ℕ → ℝ, ∀ i, cel i (e+lc Nd (fun j => bb (N1+j)) y) = z i := ⟨_, fun _ => rfl⟩
  have S (i) (h : i < nc) (l) : cel i (bb l) = Sc i l := by
    rw [bb, lc_l]; refine rcg fun m _ => congrArg _ ?_
    --> m : ℕ;  x✝ : m < l + 1  ⊢ (cel i) (gg m) = Sc0 i m
    rw [Sc0, prod_range]; /-> ⊢ (cel i) (gg m) = cm i * ∏ i_1, (GE m (↑i_1) (hi i ↑i_1) - GE m (↑i_1) (lo i ↑i_1)) -/ exact (has_fn _ _).eq ((bx_gs (bord F (n := i) (by omega)) (ga0 m) (pt (gc m))).mul _) fun x => by rw [gg_eq, mul_assoc]; /-> x : Space  ⊢ cm i * (bbox i x * gs (ga m) (pt (gc m)) x) = cm i * (bx (fun k => ed (lo i ↑k)) (fun k => ed (hi i ↑k)) x * gs (ga m) (pt (gc m)) x) -/ rfl
  obtain ⟨G,g⟩ : ∃ G : ℕ → ℕ → ℝ, ∀ i j, Cl (bbox i) (bbox j) (G i j) := ⟨_, fun i j => ((bi_box i).c2 (bi_box j)).has⟩
  have P := proj F o t2 (fun i => (bi_box i).cmul (cm i)) (fun i j => ((g i j).mr (cm j)).ml (cm i)) nc z
  --> P : 2 * ∑ i ∈ range nc, z i * (fn ⋯) e ≤ th2 * (TT e) e + (Bf nc nc (fun i j => cm i * (cm j * G i j)) z z / (2 * π) - 0.99998 * ∑ l ∈ range N2, (∑ i ∈ range nc, z i * (fn ⋯) (ob l)) ^ 2) / th2
  have s (l) : ∑ i ∈ range nc, z i*cel i (ob l) = ∑ i ∈ range nc, z i*Sq i l := rcg fun i h => by simp only [ob, lc_l, S i h, Sq]
  simp only [← cel.eq_1, s] at P
  --> P : 2 * ∑ x ∈ range nc, z x * (cel x) e ≤ th2 * (TT e) e + (… - 0.99998 * ∑ x ∈ range N2, (∑ i ∈ range nc, z i * Sq i x) ^ 2) / th2
  have A : Bf nc nc (fun i j => cm i*(cm j*G i j)-cm i*cm j*Kb i j) z z ≤ ∑ i ∈ range nc, Eb i*z i^2 := Bf_schur (fun i a j b => by
    --> i : ℕ;  a : i < nc;  j : ℕ;  b : j < nc
    --> ⊢ |cm i * (cm j * G i j) - cm i * cm j * Kb i j| ≤ cm i * cm j * (5e-4 * Kb i j + 6e-13 * (vol i + vol j))
    have p := mul_pos (f8 F i a).2.2.1 (f8 F j b).2.2.1
    --> p : 0 < cm i * cm j
    rw [← mul_assoc, ← mul_sub, abs_mul, abs_of_pos p]; exact mul_le_mul_of_nonneg_left (boxG F (by omega) (by omega) (g i j)) p.le) fun i j => by rw [Kb_c]; /-> i j : ℕ  ⊢ cm i * cm j * (5e-4 * Kb j i + 6e-13 * (vol i + vol j)) = cm j * cm i * (5e-4 * Kb j i + 6e-13 * (vol j + vol i)) -/ ring
  have C : Gc = fun i j => (cm i*cm j*Kb i j+dl i j (Eb i))/(2*π)-0.99998*∑ l ∈ range N2, Sq i l*Sq j l := by
    ext i j; unfold Gc Gc0; split_ifs <;> first | rfl | omega | skip
    --> i j : ℕ;  h✝¹ : ¬j ≤ i;  h✝ : i ≤ j
    --> ⊢ (cm j * cm i * Kb j i + dl j i (Eb j)) / (2 * π) - 0.99998 * ∑ l ∈ range N2, Sq j l * Sq i l = …
    simp only [dl, if_neg (show i ≠ j by omega), if_neg (show j ≠ i by omega), Kb_c j, mul_comm (Sq j _)]; /-> ⊢ (cm j * cm i * Kb i j + 0) / (2 * π) - 0.99998 * ∑ x ∈ range N2, Sq i x * Sq j x = (cm i * cm j * Kb i j + 0) / (2 * π) - … -/ ring
  have Q := Bf_psd (f12 F) (cat Nd y z)
  --> Q : 0 ≤ Bf (Nd + nc) (Nd + nc) (fun i j => if i < Nd then if j < Nd then Wc i j else 0 else if j < Nd then -2 * Sc (i - Nd) (N1 + j) else dl (i - Nd) (j - Nd) 1 - Gc (i - Nd) (j - Nd) / th2) (cat Nd y z) (cat Nd y z)
  rw [Bf_blk] at Q; simp only [Bf_cl, Bf_cr, cat_r, Nat.add_sub_cancel_left, C] at Q
  --> Q : 0 ≤ (Bf Nd Nd Wc y y + Bf Nd nc (fun i j => 0) y fun i => z i) + Bf nc Nd (fun i j => -2 * Sc i (N1 + j)) (fun i => z i) y + Bf nc nc (fun i j => dl i j 1 - ((cm i * cm j * Kb i j + dl i j (Eb i)) / (2 * π) - 0.99998 * ∑ l ∈ range N2, Sq i l * Sq j l) / th2) (fun i => z i) fun i => z i
  rw [Bf_0, Bf_mul, Bf_sub, Bf_dl, Bf_div, Bf_sub, Bf_div, Bf_add, Bf_dl, Bf_mul, Bf_sq] at Q
  --> Q : 0 ≤ Bf Nd Nd Wc y y + 0 + -2 * Bf nc Nd (fun i j => Sc i (N1 + j)) (fun i => z i) y + (∑ i ∈ range nc, 1 * z i ^ 2 - (((Bf nc nc (fun i j => cm i * cm j * Kb i j) (fun i => z i) fun i => z i) + ∑ i ∈ range nc, Eb i * z i ^ 2) / (2 * π) - 0.99998 * ∑ l ∈ range N2, (∑ i ∈ range nc, z i * Sq i l) ^ 2) / th2)
  rw [Bf_sub] at A
  --> A : Bf nc nc (fun i j => cm i * (cm j * G i j)) z z - Bf nc nc (fun i j => cm i * cm j * Kb i j) z z ≤ ∑ i ∈ range nc, Eb i * z i ^ 2
  have Z : ∑ i ∈ range nc, z i^2 = ∑ i ∈ range nc, z i*cel i e+Bf nc Nd (fun i j => Sc i (N1+j)) z y := by
    rw [Bf, ← sum_add_distrib]; refine rcg fun i h => ?_
    --> i : ℕ;  h : i < nc  ⊢ z i ^ 2 = z i * (cel i) e + z i * ∑ j ∈ range Nd, y j * Sc i (N1 + j)
    simp only [← hz, map_add, lc_l, S i h]; /-> ⊢ ((cel i) e + ∑ x ∈ range Nd, y x * Sc i (N1 + x)) ^ 2 = ((cel i) e + ∑ x ∈ range Nd, y x * Sc i (N1 + x)) * (cel i) e + ((cel i) e + ∑ x ∈ range Nd, y x * Sc i (N1 + x)) * ∑ x ∈ range Nd, y x * Sc i (N1 + x) -/ ring
  simp only [hz, one_mul] at Q ⊢
  --> Q : 0 ≤ … + (∑ x ∈ range nc, z x ^ 2 - …)
  --> ⊢ ∑ x ∈ range nc, z x ^ 2 ≤ th2 * (TT e) e + Bf Nd Nd Wc y y
  linear_combination P+Q+2*Z+1/(2*π)/th2*A
end

lemma sabs {s : Finset ℕ} {f g h : ℕ → ℝ} (H : ∀ i ∈ s, |f i-g i| ≤ h i) : |∑ i ∈ s, f i-∑ i ∈ s, g i| ≤ ∑ i ∈ s, h i := by
  rw [← sum_sub_distrib]; exact (abs_sum_le_sum_abs _ _).trans (sum_le_sum H)
lemma Bf_comp (n k M x) (A : ℕ → ℕ → ℝ) : Bf n n (fun i j => Bf k k M (A i) (A j)) x x = Bf k k M (fun m => ∑ i ∈ range n, x i*A i m) (fun m => ∑ i ∈ range n, x i*A i m) := by
  have l (M y) : Bf k k M (fun m => ∑ i ∈ range n, x i*A i m) y = ∑ i ∈ range n, x i*Bf k k M (A i) y := by
    simp only [Bf, sum_mul]; rw [sum_comm]; /-> ⊢ ∑ y_1 ∈ range n, ∑ x_1 ∈ range k, x y_1 * A y_1 x_1 * ∑ j ∈ range k, y j * M x_1 j = ∑ i ∈ range n, x i * ∑ i_1 ∈ range k, A i i_1 * ∑ j ∈ range k, y j * M i_1 j -/ sring
  rw [l]; refine rcg fun i _ => ?_; rw [Bf_t, l]; /-> i : ℕ;  x✝ : i < n  ⊢ x i * ∑ j ∈ range n, x j * (fun i j => Bf k k M (A i) (A j)) i j = x i * ∑ i_1 ∈ range n, x i_1 * Bf k k (fun i j => M j i) (A i_1) (A i) -/ simp only [Bf_t (M := M)]
lemma GP_c (m n) : GP m n = GP n m := by
  rcases lt_trichotomy m n with h | rfl | h <;> first | with_reducible rfl | simp [GP, dl, h.le, h.ne, h.ne', not_le.2 h]
def PF (m : ℕ) (x : Space) := ∑ A ∈ range (cnt m), ∑ k ∈ range (cn2 m A), uw m A k*nn (us m A k) (pt (uc m A k)) x
def UU (x : Space) := ∑ A ∈ range 15, rf 0 (ty A) (‖x-Rn A‖^2)-kap
def VS (x : Space) := ∑ A ∈ range 15, (Zt (ty A)/‖x-Rn A‖-scr (ty A) (‖x-Rn A‖^2))
def ER (x : Space) := ∑ A ∈ range 15, (Zt (ty A)/‖x-Rn A‖-scr (ty A) (‖x-Rn A‖^2)+(e0+rf 1 (ty A) (‖x-Rn A‖^2)))-kap
def fp (j : ℕ) := lc N2 gg (Fp j)
def fm (j : ℕ) := lc N2 gg (Fn j)
lemma pn_eq (i j A) : ‖pt (pc i j)-Rn A‖^2 = pn i j A := pt_d _ _
lemma strunc {n m : ℕ} (h : n ≤ m) {f : ℕ → ℝ} (z : ∀ i < m, n ≤ i → f i = 0) : ∑ i ∈ range m, f i = ∑ i ∈ range n, f i :=
  (sum_subset (range_mono h) fun i a b => z i (mem_range.1 a) (by simpa using b)).symm
section
variable (F : Facts)
include F
lemma pb0 {m A k} (h : k ∈ range (cn2 m A)) : 0 < ga (pm m)+pb m A k := by
  refine add_pos_of_pos_of_nonneg (ga0 _) ?_
  --> ⊢ 0 ≤ pb m A k
  unfold pb; split_ifs with c; exact (f1 F 0 (by simp) _ (ty3 A) k (by simpa [cn2, c] using h)).2; /-> c : ¬(N2 ≤ m ∧ A < 15)  ⊢ 0 ≤ 0 -/ rfl
lemma us0 {m A k} (h : k ∈ range (cn2 m A)) : 0 < us m A k := one_div_pos.2 (pb0 F h)
lemma PF_bi (m) : BI (PF m) := BI.sum _ fun _ _ => BI.sum _ fun _ h => (bi_nn (us0 F h) _).cmul _
lemma PF_eq (m x) : PF m x = gg (pm m) x*∑ A ∈ range (cnt m), ∑ k ∈ range (cn2 m A), pcf m A k*gs (pb m A k) (Rn (A%15)) x := by
  simp only [mul_sum]; refine sum_congr rfl fun A _ => sum_congr rfl fun k h => ?_
  --> A : ℕ;  x✝ : A ∈ range (cnt m);  k : ℕ;  h : k ∈ range (cn2 m A)
  --> ⊢ uw m A k * nn (us m A k) (pt (uc m A k)) x = (gg (pm m)) x * (pcf m A k * gs (pb m A k) (Rn (A % 15)) x)
  rw [mul_left_comm, gg_eq, gs_mul (pb0 F h), Rn, pt_d, pt_c, ← mul_assoc]; /-> ⊢ … = pcf m A k * (ms (1 / (ga (pm m) + pb m A k)) * rexp (-(ga (pm m) * pb m A k / (ga (pm m) + pb m A k)) * ∑ k ∈ range 3, (gc (pm m) k - rc (A % 15) k) ^ 2)) * nn (1 / (ga (pm m) + pb m A k)) (pt fun k_1 => (ga (pm m) * gc (pm m) k_1 + pb m A k * rc (A % 15) k_1) / (ga (pm m) + pb m A k)) x -/ rfl
lemma PF_l {m} (h : m < N2) (x) : PF m x = gg m x := by simp [PF_eq F, pm, cnt, cn2, pcf, pb, h, not_le.2 h, gs]
lemma PF_r (m x) : PF (N2+m) x = gg m x*UU x := by
  rw [PF_eq F, show cnt (N2+m) = 15+1 by simp [cnt], sum_range_succ, UU, sub_eq_add_neg]; congr 2
  --> ⊢ gg (pm (N2 + m)) = gg m
  · simp [pm]
  --> ⊢ ∑ x_1 ∈ range 15, ∑ k ∈ range (cn2 (N2 + m) x_1), pcf (N2 + m) x_1 k * gs (pb (N2 + m) x_1 k) (Rn (x_1 % 15)) x = ∑ A ∈ range 15, rf 0 (ty A) (‖x - Rn A‖ ^ 2)
  · exact rcg fun A h => by simp [cn2, pcf, pb, h, gs, rf, Nat.mod_eq_of_lt h]
  --> ⊢ ∑ k ∈ range (cn2 (N2 + m) 15), pcf (N2 + m) 15 k * gs (pb (N2 + m) 15 k) (Rn (15 % 15)) x = -kap
  · simp [cn2, pcf, pb, gs]
lemma PF_G {m n G} (g : Cl (PF m) (PF n) G) : |G-(if n ≤ m then GP0 m n else GP0 n m)| ≤ ut m*ut n := by
  wlog h : n ≤ m generalizing m n
  --> this : ∀ {m n : ℕ}, Cl (PF m) (PF n) G → n ≤ m → |G - if n ≤ m then GP0 m n else GP0 n m| ≤ ut m * ut n
  --> h : ¬n ≤ m
  · have k : m ≤ n := by omega
    simpa only [if_pos k, if_neg h, mul_comm] using this g.sy k
  --> h : n ≤ m
  have e := HasM.eq g (show Cl (PF m) (PF n) _ from Cl.sl _ fun A _ => .sl _ fun k a => .ml (uw m A k) (.sr _ fun B _ => .sr _ fun l b => .mr (uw n B l) (has_c2 (us0 F a) (us0 F b) (pt (uc m A k)) (pt (uc n B l))))) fun _ => rfl
  --> e : G = ∑ i ∈ range (cnt m), ∑ i_1 ∈ range (cn2 m i), uw m i i_1 * ∑ i_2 ∈ range (cnt n), ∑ i_3 ∈ range (cn2 n i_2), uw n i_2 i_3 * KK (us m i i_1 + us n i_2 i_3) (‖pt (uc m i i_1) - pt (uc n i_2 i_3)‖ ^ 2)
  rw [e, GP0, if_pos h, if_pos h, ut, ut]; simp only [sum_mul]; simp only [mul_sum]
  refine sabs fun A _ => sabs fun k a => sabs fun B _ => sabs fun l b => ?_
  --> A : ℕ;  x✝¹ : A ∈ range (cnt m);  k : ℕ;  a : k ∈ range (cn2 m A);  B : ℕ;  x✝ : B ∈ range (cnt n)
  --> l : ℕ;  b : l ∈ range (cn2 n B)
  --> ⊢ |uw m A k * (uw n B l * KK (us m A k + us n B l) (‖pt (uc m A k) - pt (uc n B l)‖ ^ 2)) - uw m A k * if ub m A k * ub n B l < 1 then 0 else uw n B l * Kf (us m A k + us n B l) (sq3 (uc m A k 0 - uc n B l 0) (uc m A k 1 - uc n B l 1) (uc m A k 2 - uc n B l 2))| ≤ tau m * tau n
  have p := us0 F a; have q := us0 F b; have t (m) : 0 < tau m := exp_pos _
  --> p : 0 < us m A k;  q : 0 < us n B l
  rw [Kf_eq (add_pos p q), ← pt_q]; split_ifs with c; swap; /-> c : ¬ub m A k * ub n B l < 1  ⊢ |… - uw m A k * (uw n B l * KK (us m A k + us n B l) (‖pt (uc m A k) - pt (uc n B l)‖ ^ 2))| ≤ tau m * tau n -/ simpa using (mul_pos (t m) (t n)).le
  --> c : ub m A k * ub n B l < 1  ⊢ |… - uw m A k * 0| ≤ tau m * tau n
  rw [ub, ub, div_mul_div_comm, div_lt_one (mul_pos (t m) (t n)), Kf_eq p, Kf_eq q] at c
  --> c : |uw m A k| * √(KK (us m A k) 0) * (|uw n B l| * √(KK (us n B l) 0)) < tau m * tau n
  have (r : ℝ) : KK (us m A k+us n B l) (r^2) ≤ √(KK (us m A k) 0)*√(KK (us n B l) 0) := by
    rw [← mul_self_sqrt (KK0 _ (r^2))]; /-> ⊢ √(KK (us m A k + us n B l) (r ^ 2)) * √(KK (us m A k + us n B l) (r ^ 2)) ≤ … -/ gcongr <;> refine (KK_anti _ (sq_nonneg _)).trans ?_ <;> rw [KK_z, KK_z] <;> gcongr <;> linarith
  rw [mul_zero, sub_zero, abs_mul, abs_mul, abs_of_nonneg (KK0 _ _)]; grw [this]; /-> ⊢ |uw m A k| * (|uw n B l| * (√(KK (us m A k) 0) * √(KK (us n B l) 0))) ≤ tau m * tau n -/ linarith
lemma PF_le {G : ℕ → ℕ → ℝ} (g : ∀ m n, Cl (PF m) (PF n) (G m n)) (x) : Bf NP NP G x x ≤ Bf NP NP GP x x := by
  have a : Bf NP NP (fun m n => G m n-if n ≤ m then GP0 m n else GP0 n m) x x ≤ (∑ m ∈ range NP, |x m| *ut m)^2 := by
    rw [sq, sum_mul_sum]; simp only [Bf, mul_sum]; refine rle fun m _ => rle fun n _ => (le_abs_self _).trans ?_
    --> m : ℕ;  x✝¹ : m < NP;  n : ℕ;  x✝ : n < NP
    --> ⊢ |x m * (x n * (G m n - if n ≤ m then GP0 m n else GP0 n m))| ≤ |x m| * ut m * (|x n| * ut n)
    rw [abs_mul, abs_mul]; grw [PF_G F (g m n)]; /-> ⊢ |x m| * (|x n| * (ut m * ut n)) ≤ |x m| * ut m * (|x n| * ut n) -/ linarith
  replace a := a.trans sq_sum_le_card_mul_sum_sq
  --> a : … ≤ ↑(#(range NP)) * ∑ i ∈ range NP, (|x i| * ut i) ^ 2
  unfold GP; rw [Bf_sub] at a; rw [Bf_add, Bf_dl fun m => NP*ut m^2, ← sub_le_iff_le_add']
  --> a : Bf NP NP G x x - Bf NP NP (fun m n => if n ≤ m then GP0 m n else GP0 n m) x x ≤ …
  --> ⊢ Bf NP NP G x x - Bf NP NP (fun m n => if n ≤ m then GP0 m n else GP0 n m) x x ≤ ∑ i ∈ range NP, ↑NP * ut i ^ 2 * x i ^ 2
  refine a.trans_eq ?_; simp only [card_range, mul_pow, sq_abs]; /-> ⊢ ↑NP * ∑ x_1 ∈ range NP, x x_1 ^ 2 * ut x_1 ^ 2 = ∑ i ∈ range NP, ↑NP * ut i ^ 2 * x i ^ 2 -/ sring
lemma PF_S (m l) : fn (PF_bi F m) (bb l) = SP l m := by
  rw [bb, lc_l]; refine rcg fun n _ => congrArg _ ?_
  --> n : ℕ;  x✝ : n < l + 1  ⊢ (fn ⋯) (gg n) = SP0 m n
  simp only [SP0, ← pt_d]
  --> ⊢ (fn ⋯) (gg n) = ∑ x ∈ range (cnt m), ∑ x_1 ∈ range (cn2 m x), uw m x x_1 * gk (ga n) (us m x x_1) (‖pt (uc m x x_1) - pt (gc n)‖ ^ 2)
  exact (has_fn _ _).eq (HasM.sum _ fun A _ => HasM.sum _ fun k h => (has_gk (us0 F h) (add_pos one_pos (mul_pos (ga0 n) (us0 F h))) _ _).mul _) fun x => by rw [gg_eq, PF]; /-> x : Space  ⊢ (∑ A ∈ range (cnt m), ∑ k ∈ range (cn2 m A), uw m A k * nn (us m A k) (pt (uc m A k)) x) * gs (ga n) (pt (gc n)) x = ∑ i ∈ range (cnt m), ∑ i_1 ∈ range (cn2 m i), uw m i i_1 * (nn (us m i i_1) (pt (uc m i i_1)) x * gs (ga n) (pt (gc n)) x) -/ sring
lemma PF_lc (c f) : ∑ m ∈ range N2, c m*fn (PF_bi F m) f = ip (lc N2 gg c) f := by
  rw [ip_c, lc_l]; /-> ⊢ ∑ m ∈ range N2, c m * (fn ⋯) f = ∑ i ∈ range N2, c i * (ip f) (gg i) -/ exact rcg fun m h => congrArg _ ((has_fn _ _).eq (has_ip _ _) fun x => by rw [PF_l F h, mul_comm])
lemma has_Pg (i j) : Has (fun x => gg i x*gg j x*ER x) (Pg i j) := by
  have p := ps0 i j; have n := has_nn p (pt (pc i j))
  --> p : 0 < ps i j;  n : Has (nn (ps i j) (pt (pc i j))) 1
  have q (A m) (h : m < 4) : 0 < qs (ty A) m+1 := by linarith [(f0 F _ (ty3 A) m h).2]
  refine (((HasM.rs 15 fun A _ => (((has_c1 p (pt (pc i j)) (Rn A)).mul (Zt (ty A))).sub (HasM.rs 4 fun m h => (has_c3 p (q A m h) (pt (pc i j)) (Rn A)).mul (qq (ty A) m))).add ((n.mul e0).add
    (HasM.rs (rn 1 (ty A)) fun k h => (has_gk (b := ra 1 (ty A) k) p (by have := (f1 F 1 (by simp) _ (ty3 A) k h).2; positivity) (pt (pc i j)) (Rn A)).mul (rw 1 (ty A) k)))).sub (n.mul kap)).mul (Sg i j)).cg (fun x => ?_) ?_
  --> x : Space  ⊢ (long)
  · rw [gg_mul, mul_assoc, ER, mul_sub, mul_sum, mul_comm kap]; congr 2; refine rcg fun A _ => ?_
    --> A : ℕ;  x✝ : A < 15  ⊢ (long)
    simp only [scr_eq F (ty3 A), rf, gs, mul_left_comm _ (nn _ _ _), ← mul_sum]; ring
  --> ⊢ Pg i j = Sg i j * (∑ i_1 ∈ range 15, (Zt (ty i_1) * KK (ps i j) (‖pt (pc i j) - Rn i_1‖ ^ 2) - ∑ i_2 ∈ range 4, qq (ty i_1) i_2 * KK (ps i j + (qs (ty i_1) i_2 + 1)) (‖pt (pc i j) - Rn i_1‖ ^ 2) + (e0 * 1 + ∑ i_2 ∈ range (rn 1 (ty i_1)), rw 1 (ty i_1) i_2 * gk (ra 1 (ty i_1) i_2) (ps i j) (‖pt (pc i j) - Rn i_1‖ ^ 2))) - kap * 1)
  · simp only [Pg, mul_one, pn_eq, Kf_eq p]; congr 2; refine rcg fun A _ => ?_; congr 2
    --> A : ℕ;  x✝ : A < 15
    --> ⊢ ∑ m ∈ range 4, qq (ty A) m * Kf (ps i j + (qs (ty A) m + 1)) (pn i j A) = ∑ x ∈ range 4, qq (ty A) x * KK (ps i j + (qs (ty A) x + 1)) (pn i j A)
    exact rcg fun m h => by rw [Kf_eq (add_pos p (q A m h))]
lemma has_Pg1 (i j) : Has (fun x => gg i x*gg j x*ER x) (Pg1 i j) := by
  unfold Pg1 Pg0; rw [tri (f := Pg) ((has_Pg F j i).eq (has_Pg F i j) fun _ => by ring)]; /-> ⊢ Has (fun x => (gg i) x * (gg j) x * ER x) (Pg i j) -/ exact has_Pg F i j
lemma onebody (f : SS) {v} (hv : Has (fun x => f x*f x*VS x) v) : v+∑ j ∈ range Nn, ip (fm j) f^2 ≤ TT f f+kap*ip f f+∑ j ∈ range Np, ip (fp j) f^2 := by
  obtain ⟨y,o⟩ := ex_proj N2 f
  --> y : ℕ → ℝ;  o : ∀ l < N2, (TT (bb l)) (f - lc N2 bb y) = 0
  obtain ⟨e,he⟩ : ∃ e, f-lc N2 bb y = e := ⟨_,rfl⟩
  rw [he] at o; rw [sub_eq_iff_eq_add] at he
  --> o : ∀ l < N2, (TT (bb l)) e = 0;  he : f = e + lc N2 bb y
  have T1 := pyth o y; have T2 := pyth (n := Nd) (v := fun j => bb (N1+j)) (e := e) (fun l h => o _ (by unfold N2; omega)) fun j => y (N1+j)
  --> T1 : (TT (e + lc N2 bb y)) (e + lc N2 bb y) = (TT e) e + Bf N2 N2 (fun i j => (TT (bb i)) (bb j)) y y
  --> T2 : (TT (e + lc Nd (fun j => bb (N1 + j)) fun j => y (N1 + j))) (e + lc Nd (fun j => bb (N1 + j)) fun j => y (N1 + j)) = (TT e) e + Bf Nd Nd (fun i j => (TT (bb (N1 + i))) (bb (N1 + j))) (fun j => y (N1 + j)) fun j => y (N1 + j)
  have C := cells F o fun j => y (N1+j)
  --> C : ∑ i ∈ range nc, (cel i) (e + lc Nd (fun j => bb (N1 + j)) fun j => y (N1 + j)) ^ 2 ≤ th2 * (TT e) e + Bf Nd Nd Wc (fun j => y (N1 + j)) fun j => y (N1 + j)
  rw [← he] at T1; simp only [TT_bb] at T1 T2
  --> T1 : (TT f) f = (TT e) e + Bf N2 N2 (fun i j => Tm i j) y y
  --> T2 : … = (TT e) e + Bf Nd Nd (fun i j => Tm (N1 + i) (N1 + j)) (fun j => y (N1 + j)) fun j => y (N1 + j)
  obtain ⟨d,hd⟩ : ∃ d, e+lc Nd (fun j => bb (N1+j)) (fun j => y (N1+j)) = d := ⟨_,rfl⟩
  rw [hd] at T2 C
  --> C : ∑ i ∈ range nc, (cel i) d ^ 2 ≤ th2 * (TT e) e + Bf Nd Nd Wc (fun j => y (N1 + j)) fun j => y (N1 + j)
  --> T2 : (TT d) d = (TT e) e + Bf Nd Nd (fun i j => Tm (N1 + i) (N1 + j)) (fun j => y (N1 + j)) fun j => y (N1 + j)
  have fd : f = lc N1 bb y+d := by rw [he, ← hd]; simp only [lc, N2, sum_range_add]; /-> ⊢ e + (∑ i ∈ range N1, y i • bb i + ∑ x ∈ range Nd, y (N1 + x) • bb (N1 + x)) = ∑ i ∈ range N1, y i • bb i + (e + ∑ x ∈ range Nd, y (N1 + x) • bb (N1 + x)) -/ abel
  let ul (i) : SS →ₗ[ℝ] ℝ := ∑ m ∈ range (i+1), Cb i m • fn (PF_bi F (N2+m))
  have ule (i g) : ul i g = ∑ m ∈ range (i+1), Cb i m*fn (PF_bi F (N2+m)) g := by simp [ul]
  have U : Has (fun x => lc N1 bb y x*UU x*d x) (∑ i ∈ range N1, y i*ul i d) := by
    simp only [ule]; /-> ⊢ Has (fun x => (lc N1 bb y) x * UU x * d x) (∑ x ∈ range N1, y x * ∑ m ∈ range (x + 1), Cb x m * (fn ⋯) d) -/ exact (HasM.rs _ fun i _ => (HasM.rs _ fun m _ => (has_fn _ _).mul _).mul _).cg (fun x => by simp only [lc_app, bb, PF_r F]; sring) rfl
  have U2 : ∑ i ∈ range N1, y i*ul i d = ∑ i ∈ range N1, y i*ul i e+Bf N1 Nd Um y fun j => y (N1+j) := by
    simp only [← hd, map_add, lc_l, mul_add, sum_add_distrib]; simp only [ule, PF_S F]; /-> ⊢ ∑ x ∈ range N1, y x * ∑ m ∈ range (x + 1), Cb x m * (fn ⋯) e + ∑ x ∈ range N1, y x * ∑ x_1 ∈ range Nd, y (N1 + x_1) * ∑ x_2 ∈ range (x + 1), Cb x x_2 * SP (N1 + x_1) (N2 + x_2) = ∑ x ∈ range N1, y x * ∑ m ∈ range (x + 1), Cb x m * (fn ⋯) e + Bf N1 Nd Um y fun j => y (N1 + j) -/ rfl
  have P : Has _ (Bf N1 N1 Pm y y) := lc_has (v := bb) (u := bb) (M := Pm) (fun i j => lc_has (has_Pg1 F) _ _ _ _) N1 y N1 y
  --> P : Has (fun x => (lc N1 bb y) x * (lc N1 bb y) x * ER x) (Bf N1 N1 Pm y y)
  have R := (hv.sub ((has_ip f f).mul kap)).lae (((P.add (U.mul 2)).add (WW_bi F d).i.has).add (HasM.rs 15 fun A _ => (((sbi d).mul (sbi d)).sg (Rn A) 2 (by simp)).has.mul (eps (ty A))))
    ((ae_all_iff.2 fun A => aene (Rn A)).mono fun x h => by
      --> x : Space;  h : ∀ (i : ℕ), 0 < ‖x - Rn i‖
      --> ⊢ f x * f x * VS x - kap * (f x * f x) ≤ (lc N1 bb y) x * (lc N1 bb y) x * ER x + 2 * ((lc N1 bb y) x * UU x * d x) + d x * d x * WW x + ∑ i ∈ range 15, eps (ty i) * (d x * d x * (1 / ‖x - Rn i‖ ^ 2))
      have := rle (n := 15) fun A _ => radial F (ty3 A) (h A) (lc N1 bb y x) (d x)
      --> this : ∑ i ∈ range 15, (Zt (ty i) / ‖x - Rn i‖ - scr (ty i) (‖x - Rn i‖ ^ 2)) * ((lc N1 bb y) x + d x) ^ 2 ≤ ∑ i ∈ range 15, ((Zt (ty i) / ‖x - Rn i‖ - scr (ty i) (‖x - Rn i‖ ^ 2) + (e0 + rf 1 (ty i) (‖x - Rn i‖ ^ 2))) * (lc N1 bb y) x ^ 2 + 2 * rf 0 (ty i) (‖x - Rn i‖ ^ 2) * (lc N1 bb y) x * d x + (w0 + rf 2 (ty i) (‖x - Rn i‖ ^ 2) + eps (ty i) / ‖x - Rn i‖ ^ 2) * d x ^ 2)
      rw [show f x = lc N1 bb y x+d x by rw [fd]; /-> ⊢ (lc N1 bb y + d) x = (lc N1 bb y) x + d x -/ rfl]
      --> ⊢ ((lc N1 bb y) x + d x) * ((lc N1 bb y) x + d x) * VS x - kap * (((lc N1 bb y) x + d x) * ((lc N1 bb y) x + d x)) ≤ …
      simp only [mul_left_comm (eps _), mul_one_div]
      --> ⊢ … ≤ … + ∑ x_1 ∈ range 15, eps (ty x_1) * (d x * d x / ‖x - Rn x_1‖ ^ 2)
      simp only [VS, ER, UU, WW, sum_add_distrib, sum_sub_distrib, ← sum_mul, ← mul_sum, show ∀ a b : ℝ, a*(d x*d x/b) = d x*d x*(a/b) by intros; ring] at this ⊢
      linear_combination this)
  --> R : v - kap * (ip f) f ≤ (Bf N1 N1 Pm y y + 2 * ∑ i ∈ range N1, y i * (ul i) d + ∫ (x : Space), d x * d x * WW x) + ∑ i ∈ range 15, eps (ty i) * ∫ (x : Space), d x * d x * (1 / ‖x - Rn i‖ ^ 2)
  have H := rle (n := 15) fun A _ => mul_le_mul_of_nonneg_left (hardy d (Rn A)) (f4 F _ (ty3 A)).1.le
  --> H : ∑ i ∈ range 15, eps (ty i) * ∫ (x : Space), d x * d x * (1 / ‖x - Rn i‖ ^ 2) ≤ ∑ i ∈ range 15, eps (ty i) * (8 * (TT d) d)
  rw [← sum_mul] at H
  --> H : … ≤ (∑ i ∈ range 15, eps (ty i)) * (8 * (TT d) d)
  have W := tree F d
  --> W : ∫ (x : Space), d x * d x * WW x ≤ th1 * (TT d) d + ∑ i ∈ range nc, (cel i) d ^ 2
  obtain ⟨t3,Q⟩ := f21 F
  --> t3 : 0 < th3
  --> Q : psd NX fun i j => (if i < N2 then if j < N2 then Tm i j - QV i j + ∑ l ∈ range Np, Sp i l * Sp j l - ∑ l ∈ range Np, (Sp i l - Sd i l) * (Sp j l - Sd j l) else -2 * Sn i (j - N2) else if j < N2 then 0 else dl (i - N2) (j - N2) 1) - «GL» i j / th3
  have b (i) := BI.sum (range NP) fun m _ => (PF_bi F m).cmul (Am i m)
  --> b : ∀ (i : ℕ), BI fun x => ∑ i_1 ∈ range NP, Am i i_1 * PF i_1 x
  have be (i g) : fn (b i) g = ∑ m ∈ range NP, Am i m*fn (PF_bi F m) g := (has_fn _ _).eq (HasM.rs _ fun m _ => (has_fn _ _).mul _) fun x => by sring
  obtain ⟨G,hG⟩ : ∃ G : ℕ → ℕ → ℝ, ∀ i j, Cl (PF i) (PF j) (G i j) := ⟨_, fun i j => ((PF_bi F i).c2 (PF_bi F j)).has⟩
  have g (i j) : Cl (fun x => ∑ m ∈ range NP, Am i m*PF m x) (fun x => ∑ m ∈ range NP, Am j m*PF m x) (Bf NP NP G (Am i) (Am j)) := Cl.sl _ fun m _ => .ml _ (.sr _ fun n _ => .mr _ (hG m n))
  obtain ⟨z,hz⟩ : ∃ z : ℕ → ℝ, ∀ j, ip (fm j) f = z j := ⟨_, fun _ => rfl⟩
  have J := proj F o t3 b g NX (cat N2 y z)
  --> J : 2 * ∑ i ∈ range NX, cat N2 y z i * (fn ⋯) e ≤ th3 * (TT e) e + (Bf NX NX (fun i j => Bf NP NP G (Am i) (Am j)) (cat N2 y z) (cat N2 y z) / (2 * π) - 0.99998 * ∑ l ∈ range N2, (∑ i ∈ range NX, cat N2 y z i * (fn ⋯) (ob l)) ^ 2) / th3
  have bs (i l) : fn (b i) (ob l) = SL i l := by rw [be]; /-> ⊢ ∑ m ∈ range NP, Am i m * (fn ⋯) (ob l) = SL i l -/ simp only [ob, lc_l, PF_S F, SL, SQ]
  simp only [bs] at J
  --> J : … ≤ th3 * (TT e) e + (… - 0.99998 * ∑ x ∈ range N2, (∑ x_1 ∈ range NX, cat N2 y z x_1 * SL x_1 x) ^ 2) / th3
  have GLe : Numerics.«GL» = fun i j => (∑ m ∈ range NP, Am i m*G1 j m)/(2*π)-0.99998*∑ l ∈ range N2, SL i l*SL j l := by
    ext i j; unfold Numerics.«GL» GL0; split_ifs <;> first | rfl | omega | skip
    --> i j : ℕ;  h✝¹ : ¬j ≤ i;  h✝ : i ≤ j
    --> ⊢ (∑ m ∈ range NP, Am j m * G1 i m) / (2 * π) - 0.99998 * ∑ l ∈ range N2, SL j l * SL i l = …
    have : ∑ m ∈ range NP, Am j m*G1 i m = ∑ m ∈ range NP, Am i m*G1 j m := (Bf_t (M := GP)).trans (Bf_cg (K := GP) fun _ _ _ _ => GP_c _ _)
    simp only [this, mul_comm (SL j _)]
  have GE := PF_le F hG fun m => ∑ i ∈ range (N2+Nn), cat N2 y z i*Am i m
  --> GE : (Bf NP NP G (fun m => ∑ i ∈ range (N2 + Nn), cat N2 y z i * Am i m) fun m => ∑ i ∈ range (N2 + Nn), cat N2 y z i * Am i m) ≤ Bf NP NP GP (fun m => ∑ i ∈ range (N2 + Nn), cat N2 y z i * Am i m) fun m => ∑ i ∈ range (N2 + Nn), cat N2 y z i * Am i m
  rw [← Bf_comp, ← Bf_comp] at GE
  --> GE : Bf (N2 + Nn) (N2 + Nn) (fun i j => Bf NP NP G (Am i) (Am j)) (cat N2 y z) (cat N2 y z) ≤ Bf (N2 + Nn) (N2 + Nn) (fun i j => Bf NP NP GP (Am i) (Am j)) (cat N2 y z) (cat N2 y z)
  change _ ≤ Bf _ _ (fun i j => ∑ m ∈ range NP, Am i m*G1 j m) _ _ at GE
  --> GE : … ≤ Bf (N2 + Nn) (N2 + Nn) (fun i j => ∑ m ∈ range NP, Am i m * G1 j m) (cat N2 y z) (cat N2 y z)
  replace Q := Bf_psd Q (cat N2 y z)
  --> Q : 0 ≤ Bf NX NX (fun i j => …) (cat N2 y z) (cat N2 y z)
  rw [Bf_sub, Bf_div, GLe, Bf_sub, Bf_div, Bf_mul, Bf_sq] at Q
  --> Q : 0 ≤ Bf NX NX (fun i j => if i < N2 then … else …) (cat N2 y z) (cat N2 y z) - (Bf NX NX (fun i j => ∑ m ∈ range NP, Am i m * G1 j m) (cat N2 y z) (cat N2 y z) / (2 * π) - 0.99998 * ∑ l ∈ range N2, (∑ i ∈ range NX, cat N2 y z i * SL i l) ^ 2) / th3
  unfold NX at Q J
  --> J : 2 * ∑ i ∈ range (N2 + Nn), cat N2 y z i * (fn ⋯) e ≤ th3 * (TT e) e + (Bf (N2 + Nn) (N2 + Nn) … (cat N2 y z) (cat N2 y z) / (2 * π) - 0.99998 * ∑ x ∈ range N2, (∑ x_1 ∈ range (N2 + Nn), cat N2 y z x_1 * SL x_1 x) ^ 2) / th3
  --> Q : 0 ≤ Bf (N2 + Nn) (N2 + Nn) … (cat N2 y z) (cat N2 y z) - (Bf (N2 + Nn) (N2 + Nn) … (cat N2 y z) (cat N2 y z) / (2 * π) - 0.99998 * ∑ l ∈ range N2, (∑ i ∈ range (N2 + Nn), cat N2 y z i * SL i l) ^ 2) / th3
  rw [Bf_blk] at Q; simp only [Bf_cl, Bf_cr, cat_r, Nat.add_sub_cancel_left] at Q
  --> Q : 0 ≤ ((Bf N2 N2 (fun i j => …) y y + Bf N2 Nn (fun i j => -2 * Sn i j) y fun i => z i) + Bf Nn N2 (fun i j => 0) (fun i => z i) y + Bf Nn Nn (fun i j => dl i j 1) (fun i => z i) fun i => z i) - …
  rw [Bf_sub, Bf_add, Bf_sub, Bf_sq, Bf_sq Np fun i l => Sp i l-Sd i l, Bf_mul, Bf_0, Bf_dl] at Q
  --> Q : 0 ≤ (Bf N2 N2 Tm y y - Bf N2 N2 QV y y + ∑ l ∈ range Np, (∑ i ∈ range N2, y i * Sp i l) ^ 2 - ∑ l ∈ range Np, (∑ i ∈ range N2, y i * (Sp i l - Sd i l)) ^ 2 + -2 * Bf N2 Nn Sn y fun i => z i) + 0 + ∑ i ∈ range Nn, 1 * z i ^ 2 - …
  have QE : Bf N2 N2 QV y y = Bf N1 N1 Pm y y+2*Bf N1 Nd Um y (fun j => y (N1+j))+0+(tht*Bf Nd Nd (fun i j => Tm (N1+i) (N1+j)) (fun j => y (N1+j)) (fun j => y (N1+j))+Bf Nd Nd Wc (fun j => y (N1+j)) fun j => y (N1+j)) := by
    unfold N2 QV; rw [Bf_blk, Bf_mul, Bf_0, Bf_add, Bf_mul]; /-> ⊢ (Bf N1 N1 Pm y y + 2 * Bf N1 Nd (fun i j => Um i (N1 + j - N1)) y fun i => y (N1 + i)) + 0 + ((tht * Bf Nd Nd (fun i j => Tm (N1 + i) (N1 + j)) (fun i => y (N1 + i)) fun i => y (N1 + i)) + Bf Nd Nd (fun i j => Wc (N1 + i - N1) (N1 + j - N1)) (fun i => y (N1 + i)) fun i => y (N1 + i)) = … -/ simp only [Nat.add_sub_cancel_left]
  have sp (j l) : ip (fp j) (bb l) = Sp l j := by simp only [fp, ← PF_lc F, PF_S F, Sp]
  have sn (j l) : ip (fm j) (bb l) = Sn l j := by simp only [fm, ← PF_lc F, PF_S F, Sn]
  have b1 (i) (h : i < N2) : fn (b i) e = (if i < N1 then ul i e else 0)-∑ j ∈ range Np, ip (fp j) e*Sd i j := by
    rw [be, NP, sum_range_add, sub_eq_neg_add]; congr 1
    --> ⊢ ∑ x ∈ range N2, Am i x * (fn ⋯) e = -∑ j ∈ range Np, (ip (fp j)) e * Sd i j
    · simp only [fp, ← PF_lc F, sum_mul]; rw [sum_comm, ← sum_neg_distrib]
      --> ⊢ ∑ x ∈ range N2, Am i x * (fn ⋯) e = ∑ x ∈ range N2, -∑ x_1 ∈ range Np, Fp x_1 x * (fn ⋯) e * Sd i x_1
      refine rcg fun m k => ?_; rw [Am, if_pos h, if_pos k, neg_mul]; congr 1; /-> m : ℕ;  k : m < N2  ⊢ (∑ j ∈ range Np, Sd i j * Fp j m) * (fn ⋯) e = ∑ x ∈ range Np, Fp x m * (fn ⋯) e * Sd i x -/ sring
    --> ⊢ ∑ x ∈ range N1, Am i (N2 + x) * (fn ⋯) e = if i < N1 then (ul i) e else 0
    · split_ifs with k
      --> k : i < N1  ⊢ ∑ x ∈ range N1, Am i (N2 + x) * (fn ⋯) e = (ul i) e
      · rw [ule, strunc (n := i+1) k fun m _ l => by simp [Am, h]; /-> m : ℕ;  x✝ : m < N1;  l : i + 1 ≤ m  ⊢ i < N1 → m ≤ i → Cb i m = 0 ∨ (fn ⋯) e = 0 -/ omega]
        --> ⊢ ∑ i_1 ∈ range (i + 1), Am i (N2 + i_1) * (fn ⋯) e = ∑ m ∈ range (i + 1), Cb i m * (fn ⋯) e
        exact rcg fun m l => by simp only [Am, h, k, l, nlt, Nat.add_sub_cancel_left, and_self, if_true, if_false]
      --> k : ¬i < N1  ⊢ ∑ x ∈ range N1, Am i (N2 + x) * (fn ⋯) e = 0
      · simp [Am, h, k]
  have b2 (j) : fn (b (N2+j)) e = ip (fm j) e := by rw [be, NP, ssplit, fm, ← PF_lc F, sum_range]; /-> ⊢ ∑ i, Am (N2 + j) ↑i * (fn ⋯) e + ∑ i, Am (N2 + j) (N2 + ↑i) * (fn ⋯) e = ∑ i, Fn j ↑i * (fn ⋯) e -/ simp [Am]
  have L : ∑ i ∈ range (N2+Nn), cat N2 y z i*fn (b i) e = ∑ i ∈ range N1, y i*ul i e-Bf N2 Np Sd y (fun j => ip (fp j) e)+∑ j ∈ range Nn, z j*ip (fm j) e := by
    rw [sum_range_add, cat_l]; simp only [cat_r, b2]; congr 1
    --> ⊢ ∑ i ∈ range N2, y i * (fn ⋯) e = ∑ i ∈ range N1, y i * (ul i) e - Bf N2 Np Sd y fun j => (ip (fp j)) e
    rw [rcg fun i h => by rw [b1 i h, mul_sub], sum_sub_distrib]; congr 1
    --> ⊢ (∑ x ∈ range N2, y x * if x < N1 then (ul x) e else 0) = ∑ i ∈ range N1, y i * (ul i) e
    rw [N2, ssplit, sum_range]; /-> ⊢ ((∑ i, y ↑i * if ↑i < N1 then (ul ↑i) e else 0) + ∑ i, y (N1 + ↑i) * if N1 + ↑i < N1 then (ul (N1 + ↑i)) e else 0) = ∑ i, y ↑i * (ul ↑i) e -/ simp
  have Z : ∑ j ∈ range Nn, z j^2 = ∑ j ∈ range Nn, z j*ip (fm j) e+Bf N2 Nn Sn y z := by
    rw [Bf_t, Bf, ← sum_add_distrib]; refine rcg fun j _ => ?_; simp only [← hz, he, map_add, lc_l, sn]; /-> j : ℕ;  x✝ : j < Nn  ⊢ ((ip (fm j)) e + ∑ x ∈ range N2, y x * Sn x j) ^ 2 = ((ip (fm j)) e + ∑ x ∈ range N2, y x * Sn x j) * (ip (fm j)) e + ((ip (fm j)) e + ∑ x ∈ range N2, y x * Sn x j) * ∑ x ∈ range N2, y x * Sn x j -/ ring
  have Y : ∑ j ∈ range Np, (∑ i ∈ range N2, y i*Sp i j)^2-∑ j ∈ range Np, (∑ i ∈ range N2, y i*(Sp i j-Sd i j))^2+2*Bf N2 Np Sd y (fun j => ip (fp j) e) ≤ ∑ j ∈ range Np, ip (fp j) f^2 := by
    rw [Bf_t, Bf, mul_sum, ← sum_sub_distrib, ← sum_add_distrib]; refine rle fun j _ => ?_; simp only [he, map_add, lc_l, sp, mul_sub, sum_sub_distrib]
    --> j : ℕ;  x✝ : j < Np
    --> ⊢ (∑ i ∈ range N2, y i * Sp i j) ^ 2 - (∑ x ∈ range N2, y x * Sp x j - ∑ x ∈ range N2, y x * Sd x j) ^ 2 + 2 * ((ip (fp j)) e * ∑ j_1 ∈ range N2, y j_1 * Sd j_1 j) ≤ ((ip (fp j)) e + ∑ i ∈ range N2, y i * Sp i j) ^ 2
    linear_combination sq_nonneg (ip (fp j) e+∑ i ∈ range N2, y i*Sp i j-∑ i ∈ range N2, y i*Sd i j)
  simp only [hz, one_mul] at Q ⊢
  --> Q : 0 ≤ … + ∑ x ∈ range Nn, z x ^ 2 - …
  --> ⊢ v + ∑ x ∈ range Nn, z x ^ 2 ≤ (TT f) f + kap * (ip f) f + ∑ j ∈ range Np, (ip (fp j)) f ^ 2
  linear_combination 1/(2*π)/th3*GE+R+H+W+C+J+Q+Y+2*Z-2*L+2*U2-QE-T1+tht*T2-TT d d*tht.eq_1+TT e e*th3.eq_1
end

lemma dl_c (i j x) : dl i j x = dl j i x := by simp only [dl, eq_comm]
lemma dl_s (x : ℕ → ℝ) : ∑ i ∈ range 50, (∑ j ∈ range 50, (geps+dl (i/5) (j/5) gep2))*x i^2 = (50*geps+5*gep2)*∑ i ∈ range 50, x i^2 := by
  rw [mul_sum]; refine rcg fun i h => ?_
  --> i : ℕ;  h : i < 50
  --> ⊢ (∑ j ∈ range 50, (geps + dl (i / 5) (j / 5) gep2)) * x i ^ 2 = (50 * geps + 5 * gep2) * x i ^ 2
  rw [sum_add_distrib, sdm 10 5 fun B _ => dl (i/5) B gep2]; /-> ⊢ (∑ x ∈ range 50, geps + ∑ i_1 ∈ range 10, ∑ j ∈ range 5, dl (i / 5) i_1 gep2) * x i ^ 2 = (50 * geps + 5 * gep2) * x i ^ 2 -/ simp [dl, show i/5 < 10 by omega]
def ws (r : ℝ) := 1/r-KK 1 (r^2)
def OM (x : ℝ) := exp (1.1*x)*obr x
lemma has_ws {r : ℝ} (h : 0 < r) : HasM (volume.restrict (Set.Ioi 1)) (fun t => 2/√π*exp (-t^2*r^2)) (ws r) := by
  have a := has_inv h; have i := IntegrableOn.mono_set a.i (Set.Ioi_subset_Ioi zero_le_one)
  --> a : HasM μp (fun t => 2 / √π * rexp (-t ^ 2 * r ^ 2)) (1 / r)
  --> i : IntegrableOn (fun t => 2 / √π * rexp (-t ^ 2 * r ^ 2)) (Set.Ioi 1) volume
  refine ⟨i, ?_⟩
  --> ⊢ ∫ (x : ℝ) in Set.Ioi 1, 2 / √π * rexp (-x ^ 2 * r ^ 2) = ws r
  rw [ws, ← a.e, ← intervalIntegral.integral_interval_add_Ioi a.i i]; /-> ⊢ … = (∫ (x : ℝ) in 0..1, 2 / √π * rexp (-x ^ 2 * r ^ 2)) + ∫ (x : ℝ) in Set.Ioi 1, 2 / √π * rexp (-x ^ 2 * r ^ 2) ∂volume - KK 1 (r ^ 2) -/ simp [KK, FF, mul_comm (r^2)]
def gl (A m : ℕ) := gg (loc A m)
def lf (A : ℕ) := lc nV (gl A)
lemma ip_lf (A c d) : ip (lf A c) (lf A d) = ∑ m ∈ range nV, c m*∑ n ∈ range nV, d n*Sl A m n := by simp only [lf, lc_b, gl, ip_gg, Sl]
lemma lc_add (n v c d) : lc n v (fun m => c m+d m) = lc n v c+lc n v d := by simp [lc, add_smul, sum_add_distrib]
lemma lc_sub (n v c d) : lc n v (fun m => c m-d m) = lc n v c-lc n v d := by simp [lc, sub_smul]
lemma lc_mul (n v c) (a : ℝ) : lc n v (fun m => a*c m) = a•lc n v c := by simp [lc, mul_smul, smul_sum]
lemma lc_sum (n v k) (c : ℕ → ℕ → ℝ) : lc n v (fun m => ∑ j ∈ range k, c j m) = ∑ j ∈ range k, lc n v (c j) := by simp only [lc, sum_smul]; /-> ⊢ ∑ x ∈ range n, ∑ i ∈ range k, c i x • v x = ∑ j ∈ range k, ∑ i ∈ range n, c j i • v i -/ exact sum_comm
def tf (A a : ℕ) (z : Space × Space) := ∑ m ∈ range nP, ∑ n ∈ range nQ, tt A a m n*(gl A m z.1*gl A n z.2)
def ph' (A) := lf A (ph A)
def v' (A a) := lf A (vv A a)
def tA (m : SS → SS → ℝ) (A a : ℕ) := m (ph' A) (lf A (et A a))+m (lf A (xi A a)) (ph' A)+∑ k ∈ range nK, ss A a k*m (lf A (pp A a k)) (lf A (pq A a k))
def hA (G : SS → SS → SS → SS → ℝ) (A a : ℕ) := 2*tA (G (ph' A) (v' A a)) A a-∑ b ∈ range 5, MX 0 A a b*G (ph' A) (v' A a) (ph' A) (v' A b)-∑ b ∈ range 5, MX 1 A a b*G (ph' A) (v' A a) (v' A b) (ph' A)
def hS (G : SS → SS → SS → SS → ℝ) := ∑ A ∈ range 10, ∑ a ∈ range 5, hA G A a
lemma HasM.sw {f : Space × Space → ℝ} {c} (h : Has f c) : Has (fun z : Space × Space => f z.swap) c := h.comp Measure.measurePreserving_swap
abbrev HO (f g : Space × Space → ℝ) (c : ℝ) := Has (fun z : Space × Space => f z*g z*OM (‖z.1-z.2‖^2)) c
lemma HO.sy {f g c} (h : HO f g c) : HO g f c := h.cg (fun _ => by ring) rfl
lemma HO.sp {f g c} (h : HO f g c) : HO (fun z => f z.swap) (fun z => g z.swap) c := h.sw.cg (fun z => by rw [norm_sub_rev]; rfl) rfl
lemma HO.sl (n) {f : ℕ → Space × Space → ℝ} {g} {c : ℕ → ℝ} (h : ∀ i < n, HO (f i) g (c i)) : HO (fun x => ∑ i ∈ range n, f i x) g (∑ i ∈ range n, c i) := (HasM.rs n h).cg (fun z => by simp only [sum_mul]) rfl
lemma HO.ml {f g c} (a : ℝ) (h : HO f g c) : HO (fun x => a*f x) g (a*c) := (h.mul a).cg (fun z => by ring) rfl
def OG (x A a B b : ℕ) := ∑ m ∈ range nP, ∑ n ∈ range nQ, tt A a m n*∑ k ∈ range nP, ∑ l ∈ range nQ, tt B b k l*
  if x = 0 then Om (loc A m) (loc B k) (loc A n) (loc B l) else Om (loc A m) (loc B l) (loc A n) (loc B k)
section
variable (F : Facts)
include F
lemma OM_ws {r : ℝ} (h : 0 < r) : 0 < OM (r^2) ∧ 1 ≤ ws r*OM (r^2) := by
  obtain ⟨a,b,c,-⟩ := f13 F
  --> a : ∀ k < 6, od k * og k ≤ 0 ∧ 0 ≤ og k;  b : 0 < obr 0;  c : 1 ≤ 2 / √π * 48e-3 * obr (5.2 ^ 2)
  have m : Monotone obr := fun x y l => rle fun k n => by
    --> x y : ℝ;  l : x ≤ y;  k : ℕ;  n : k < 6  ⊢ od k * rexp (-og k * x) ≤ od k * rexp (-og k * y)
    obtain ⟨p,q⟩ := a k n
    --> p : od k * og k ≤ 0;  q : 0 ≤ og k
    rcases q.eq_or_lt with q | q; /-> q : 0 = og k -/ simp [← q]
    --> q : 0 < og k
    exact mul_le_mul_of_nonpos_left (exp_le_exp.2 (by nlinarith)) (by nlinarith)
  have p (r : ℝ) : 0 < obr (r^2) := b.trans_le (m (sq_nonneg r))
  have w0 : 0 ≤ ws r := HasM.zero.le (has_ws h) fun _ => by positivity
  refine ⟨mul_pos (exp_pos _) (p r), ?_⟩
  --> ⊢ 1 ≤ ws r * OM (r ^ 2)
  rcases le_or_gt r 5.2 with l | l
  --> l : r ≤ 5.2
  · obtain ⟨i,k,u,v⟩ := grid (fun i => (i:ℝ)/50000) 260000 (r := r) (by simpa) (by norm_num; /-> ⊢ r ≤ 26 / 5 -/ linarith)
    --> i : ℕ;  k : i < 260000;  u : ↑i / 50000 < r;  v : r ≤ ↑(i + 1) / 50000
    have := f14 F i k; rw [Kf_eq one_pos] at this
    --> this : 1 ≤ (1 / (↑(i + 1) / 50000) - KK 1 ((↑(i + 1) / 50000) ^ 2)) * (rexp (1.1 * (↑i / 50000) ^ 2) * obr ((↑i / 50000) ^ 2))
    have w := (has_ws (h.trans_le v)).le (has_ws h) fun t => by simp only [neg_mul]; /-> t : ℝ  ⊢ 2 / √π * rexp (-(t ^ 2 * (↑(i + 1) / 50000) ^ 2)) ≤ 2 / √π * rexp (-(t ^ 2 * r ^ 2)) -/ gcongr
    --> w : ws (↑(i + 1) / 50000) ≤ ws r
    exact this.trans (mul_le_mul w (mul_le_mul (by gcongr) (m (by gcongr)) (p _).le (exp_pos _).le) (mul_pos (exp_pos _) (p _)).le w0)
  --> l : 5.2 < r
  · have i := has_ws h
    --> i : HasM (volume.restrict (Set.Ioi 1)) (fun t => 2 / √π * rexp (-t ^ 2 * r ^ 2)) (ws r)
    have s : Set.Ioc (1:ℝ) 1.048 ⊆ Set.Ioi 1 := Set.Ioc_subset_Ioi_self
    have w := (setIntegral_ge_of_const_le_real (c := 2/√π*exp (-(1.1*r^2))) measurableSet_Ioc (by simp) (fun t (k : t ∈ Set.Ioc (1:ℝ) 1.048) => by
      --> t : ℝ;  k : t ∈ Set.Ioc 1 1.048  ⊢ 2 / √π * rexp (-(1.1 * r ^ 2)) ≤ 2 / √π * rexp (-t ^ 2 * r ^ 2)
      simp only [neg_mul]; gcongr; nlinarith [k.1,k.2]) (IntegrableOn.mono_set i.i s)).trans (setIntegral_mono_set i.i (.of_forall fun t => by simp only [Pi.zero_apply]; positivity) s.eventuallyLE)
    --> w : 2 / √π * rexp (-(1.1 * r ^ 2)) * volume.real (Set.Ioc 1 1.048) ≤ ∫ (x : ℝ) in Set.Ioi 1, 2 / √π * rexp (-x ^ 2 * r ^ 2)
    rw [i.e, volume_real_Ioc_of_le (by norm_num)] at w
    --> w : 2 / √π * rexp (-(1.1 * r ^ 2)) * (1.048 - 1) ≤ ws r
    refine (c.trans_eq ?_).trans (mul_le_mul w (mul_le_mul_of_nonneg_left (@m (5.2^2) (r^2) (by gcongr)) (exp_pos _).le) (mul_pos (exp_pos _) (p _)).le w0)
    --> ⊢ 2 / √π * 48e-3 * obr (5.2 ^ 2) = 2 / √π * rexp (-(1.1 * r ^ 2)) * (1.048 - 1) * (rexp (1.1 * r ^ 2) * obr (5.2 ^ 2))
    rw [exp_neg]; generalize obr _ = o; field_simp; norm_num; /-> o : ℝ  ⊢ 6 / 125 * o = o * (6 / 125) -/ try ring
lemma has_Om {i j k l} (h : ps i j+ps k l ≤ 0.9) : Has (fun z : Space × Space => gg i z.1*gg j z.1*(gg k z.2*gg l z.2)*OM (‖z.1-z.2‖^2)) (Om i j k l) := by
  refine ((HasM.rs 6 fun t m => (has_gk2 (b := og t-1.1) (ps0 i j) (ps0 k l) (by nlinarith [((f13 F).1 t m).2, ps0 i j, ps0 k l]) (pt (pc i j)) (pt (pc k l))).mul (od t)).mul (Sg i j*Sg k l)).cg (fun z => ?_) ?_
  --> z : Space × Space
  --> ⊢ … = Sg i j * Sg k l * ∑ i_1 ∈ range 6, od i_1 * (nn (ps i j) (pt (pc i j)) z.1 * nn (ps k l) (pt (pc k l)) z.2 * rexp (-(og i_1 - 1.1) * ‖z.1 - z.2‖ ^ 2))
  · simp only [gg_mul, OM, obr, mul_sum]; refine rcg fun t _ => ?_
    --> t : ℕ;  x✝ : t < 6
    --> ⊢ Sg i j * nn (ps i j) (pt (pc i j)) z.1 * (Sg k l * nn (ps k l) (pt (pc k l)) z.2) * (rexp (1.1 * ‖z.1 - z.2‖ ^ 2) * (od t * rexp (-og t * ‖z.1 - z.2‖ ^ 2))) = Sg i j * Sg k l * (od t * (… * rexp (-(og t - 1.1) * ‖z.1 - z.2‖ ^ 2)))
    rw [neg_sub, sub_eq_add_neg (1.1:ℝ), add_mul, exp_add]; /-> ⊢ … = Sg i j * Sg k l * (od t * (… * (rexp (1.1 * ‖z.1 - z.2‖ ^ 2) * rexp (-og t * ‖z.1 - z.2‖ ^ 2)))) -/ ring
  --> ⊢ Om i j k l = Sg i j * Sg k l * ∑ i_1 ∈ range 6, od i_1 * gk (og i_1 - 1.1) (ps i j + ps k l) (‖pt (pc i j) - pt (pc k l)‖ ^ 2)
  · rw [pt_q]; /-> ⊢ Om i j k l = Sg i j * Sg k l * ∑ i_1 ∈ range 6, od i_1 * gk (og i_1 - 1.1) (ps i j + ps k l) (sq3 (pc i j 0 - pc k l 0) (pc i j 1 - pc k l 1) (pc i j 2 - pc k l 2)) -/ exact congrArg (Sg i j*Sg k l*·) (rcg fun t _ => mul_assoc _ _ _)
lemma Os_err {i j k l} (h : ps i j+ps k l ≤ 0.9) : |Om i j k l-Os i j k l| ≤ |oth| := by
  unfold Os; split_ifs with c; swap; /-> c : ¬Sg i j * Sg k l * (o1 (cl i) (cl j) (cl k) (cl l) 0 * rexp (o2 (cl i) (cl j) (cl k) (cl l) 0 * pd i j k l)) < oth  ⊢ |Om i j k l - Om i j k l| ≤ |oth| -/ simp
  --> c : Sg i j * Sg k l * (o1 (cl i) (cl j) (cl k) (cl l) 0 * rexp (o2 (cl i) (cl j) (cl k) (cl l) 0 * pd i j k l)) < oth
  --> ⊢ |Om i j k l - 0| ≤ |oth|
  have g (i x) : 0 ≤ gg i x := by rw [gg_eq]; /-> ⊢ 0 ≤ gs (ga i) (pt (gc i)) x -/ exact (exp_pos _).le
  have s (i j) : 0 ≤ Sg i j := by unfold Sg ms; /-> ⊢ 0 ≤ √(π * ps i j) ^ 3 * rexp (-(ga i * ga j / (ga i + ga j)) * gd i j) -/ positivity
  rw [sub_zero, abs_of_nonneg (HasM.zero.lae (has_Om F h) (aene2.mono fun z p => mul_nonneg (mul_nonneg (mul_nonneg (g _ _) (g _ _)) (mul_nonneg (g _ _) (g _ _))) (OM_ws F p).1.le))]
  --> ⊢ Om i j k l ≤ |oth|
  refine le_trans (mul_le_mul_of_nonneg_left ?_ (mul_nonneg (s i j) (s k l))) (c.le.trans (le_abs_self _))
  --> ⊢ ∑ t ∈ range 6, o1 (cl i) (cl j) (cl k) (cl l) t * rexp (o2 (cl i) (cl j) (cl k) (cl l) t * pd i j k l) ≤ o1 (cl i) (cl j) (cl k) (cl l) 0 * rexp (o2 (cl i) (cl j) (cl k) (cl l) 0 * pd i j k l)
  rw [sum_range_succ']; /-> ⊢ ∑ k_1 ∈ range 5, o1 (cl i) (cl j) (cl k) (cl l) (k_1 + 1) * rexp (o2 (cl i) (cl j) (cl k) (cl l) (k_1 + 1) * pd i j k l) + … ≤ o1 (cl i) (cl j) (cl k) (cl l) 0 * rexp (o2 (cl i) (cl j) (cl k) (cl l) 0 * pd i j k l) -/ refine add_le_of_nonpos_left (sum_nonpos fun t m => mul_nonpos_of_nonpos_of_nonneg (mul_nonpos_of_nonpos_of_nonneg ((f13 F).2.2.2.2 t (mem_range.1 m)) (by positivity)) (exp_pos _).le)
def OS (x A a B b : ℕ) := ∑ m ∈ range nP, ∑ n ∈ range nQ, tt A a m n*∑ k ∈ range nP, ∑ l ∈ range nQ, tt B b k l*
  if x = 0 then Os (loc A m) (loc B k) (loc A n) (loc B l) else Os (loc A m) (loc B l) (loc A n) (loc B k)
lemma OS_err {A B} (p : A < 10) (q : B < 10) (x a b) : |OG x A a B b-OS x A a B b| ≤ tabs A a*(tabs B b*|oth|) := by
  obtain ⟨-,-,-,P,Q⟩ := f15 F
  --> P : ∀ A < 10, ∀ m < nP, 2.5 ≤ ga (loc A m);  Q : ∀ A < 10, ∀ m < nQ, 0.8 ≤ ga (loc A m)
  have s {i j} {x y : ℝ} (a : x ≤ ga i) (b : y ≤ ga j) (c : 0 < x+y := by norm_num) : ps i j ≤ 1/(x+y) := one_div_le_one_div_of_le c (add_le_add a b)
  have w {c x y z : ℝ} (h : |x-y| ≤ z) : |c*x-c*y| ≤ |c| *z := by rw [← mul_sub, abs_mul]; /-> ⊢ |c| * |x - y| ≤ |c| * z -/ gcongr
  simp only [tabs, sum_mul]
  --> ⊢ |OG x A a B b - OS x A a B b| ≤ ∑ x ∈ range nP, ∑ i ∈ range nQ, |tt A a x i| * ∑ x ∈ range nP, ∑ i ∈ range nQ, |tt B b x i| * |oth|
  refine sabs fun m hm => sabs fun n hn => w (sabs fun k hk => sabs fun l hl => w ?_)
  --> m : ℕ;  hm : m ∈ range nP;  n : ℕ;  hn : n ∈ range nQ;  k : ℕ;  hk : k ∈ range nP;  l : ℕ
  --> hl : l ∈ range nQ
  --> ⊢ |(if x = 0 then Om (loc A m) (loc B k) (loc A n) (loc B l) else Om (loc A m) (loc B l) (loc A n) (loc B k)) - if x = 0 then Os (loc A m) (loc B k) (loc A n) (loc B l) else Os (loc A m) (loc B l) (loc A n) (loc B k)| ≤ |oth|
  rw [mem_range] at hm hn hk hl; split_ifs
  --> hm : m < nP;  hn : n < nQ;  hk : k < nP;  hl : l < nQ;  h✝ : x = 0
  --> ⊢ |Om (loc A m) (loc B k) (loc A n) (loc B l) - Os (loc A m) (loc B k) (loc A n) (loc B l)| ≤ |oth|
  · exact Os_err F ((add_le_add (s (P A p m hm) (P B q k hk)) (s (Q A p n hn) (Q B q l hl))).trans (by norm_num))
  --> hm : m < nP;  hn : n < nQ;  hk : k < nP;  hl : l < nQ;  h✝ : ¬x = 0
  --> ⊢ |Om (loc A m) (loc B l) (loc A n) (loc B k) - Os (loc A m) (loc B l) (loc A n) (loc B k)| ≤ |oth|
  · exact Os_err F ((add_le_add (s (P A p m hm) (Q B q l hl)) (s (Q A p n hn) (P B q k hk))).trans (by norm_num))
lemma has_OG {A B} (p : A < 10) (q : B < 10) (a b) : HO (tf A a) (tf B b) (OG 0 A a B b) ∧ HO (tf A a) (fun z => tf B b z.swap) (OG 1 A a B b) := by
  obtain ⟨-,-,-,P,Q⟩ := f15 F
  --> P : ∀ A < 10, ∀ m < nP, 2.5 ≤ ga (loc A m);  Q : ∀ A < 10, ∀ m < nQ, 0.8 ≤ ga (loc A m)
  have s {i j} {x y : ℝ} (a : x ≤ ga i) (b : y ≤ ga j) (c : 0 < x+y := by norm_num) : ps i j ≤ 1/(x+y) := one_div_le_one_div_of_le c (add_le_add a b)
  constructor <;> refine HO.sl _ fun m hm => .sl _ fun n hn => .ml _ (.sy (.sl _ fun k hk => .sl _ fun l hl => .ml _ ?_))
  --> m : ℕ;  hm : m < nP;  n : ℕ;  hn : n < nQ;  k : ℕ;  hk : k < nP;  l : ℕ;  hl : l < nQ
  --> ⊢ HO (fun x => (gl B k) x.1 * (gl B l) x.2) (fun x => (gl A m) x.1 * (gl A n) x.2) (if 0 = 0 then Om (loc A m) (loc B k) (loc A n) (loc B l) else Om (loc A m) (loc B l) (loc A n) (loc B k))
  · exact (has_Om F ((add_le_add (s (P A p m hm) (P B q k hk)) (s (Q A p n hn) (Q B q l hl))).trans (by norm_num))).cg (fun z => by simp only [gl]; ring) (if_pos rfl)
  --> m : ℕ;  hm : m < nP;  n : ℕ;  hn : n < nQ;  k : ℕ;  hk : k < nP;  l : ℕ;  hl : l < nQ
  --> ⊢ HO (fun z => (gl B k) z.swap.1 * (gl B l) z.swap.2) (fun x => (gl A m) x.1 * (gl A n) x.2) (if 1 = 0 then Om (loc A m) (loc B k) (loc A n) (loc B l) else Om (loc A m) (loc B l) (loc A n) (loc B k))
  · exact (has_Om F ((add_le_add (s (P A p m hm) (Q B q l hl)) (s (Q A p n hn) (P B q k hk))).trans (by norm_num))).cg (fun z => by simp only [gl, Prod.fst_swap, Prod.snd_swap]; ring) (if_neg (by simp))
lemma OG_err {x A B a b} (hx : x < 2) (p : A < 10) (q : B < 10) (ha : a < 5) (hb : b < 5) : |OG x A a B b-GX x A a B b| ≤ geps+dl A B gep2 := by
  wlog h : B ≤ A generalizing A B a b
  --> this : ∀ {A B a b : ℕ}, A < 10 → B < 10 → a < 5 → b < 5 → B ≤ A → |OG x A a B b - GX x A a B b| ≤ geps + dl A B gep2
  --> h : ¬B ≤ A
  · rw [f18 F x hx A p a ha B q b hb, show OG x A a B b = OG x B b A a from ?_, dl_c]; /-> ⊢ |OG x B b A a - GX x B b A a| ≤ geps + dl B A gep2 -/ exact this q p hb ha (by omega)
    --> ⊢ OG x A a B b = OG x B b A a
    interval_cases x
    --> hx : 0 < 2
    --> this : ∀ {A B a b : ℕ}, A < 10 → B < 10 → a < 5 → b < 5 → B ≤ A → |OG 0 A a B b - GX 0 A a B b| ≤ geps + dl A B gep2
    --> ⊢ OG 0 A a B b = OG 0 B b A a
    · exact HasM.eq (has_OG F p q a b).1 (has_OG F q p b a).1.sy fun _ => rfl
    --> hx : 1 < 2
    --> this : ∀ {A B a b : ℕ}, A < 10 → B < 10 → a < 5 → b < 5 → B ≤ A → |OG 1 A a B b - GX 1 A a B b| ≤ geps + dl A B gep2
    --> ⊢ OG 1 A a B b = OG 1 B b A a
    · exact HasM.eq (has_OG F p q a b).2 (has_OG F q p b a).2.sy.sp fun _ => rfl
  --> h : B ≤ A
  have := f17 F (9-A) (by omega) B (by omega) x hx
  --> this : gerr x (10 - 1 - (9 - A)) B ≤ geps + dl (10 - 1 - (9 - A)) B gep2
  rw [show 10-1-(9-A) = A by omega] at this
  --> this : gerr x A B ≤ geps + dl A B gep2
  change ∑ a ∈ range 5, ∑ b ∈ range 5, (|OS x A a B b-GX x A a B b|+tabs A a*(tabs B b*|oth|)) ≤ _ at this
  --> this : ∑ a ∈ range 5, ∑ b ∈ range 5, (|OS x A a B b - GX x A a B b| + tabs A a * (tabs B b * |oth|)) ≤ geps + dl A B gep2
  replace this : ∑ a ∈ range 5, ∑ b ∈ range 5, |OG x A a B b-GX x A a B b| ≤ geps+dl A B gep2 := le_trans (rle fun a _ => rle fun b _ => by linarith [OS_err F p q x a b, abs_sub_le (OG x A a B b) (OS x A a B b) (GX x A a B b)]) this
  rw [← sum_product'] at this
  --> this : ∑ x_1 ∈ range 5 ×ˢ range 5, |OG x A x_1.1 B x_1.2 - GX x A x_1.1 B x_1.2| ≤ geps + dl A B gep2
  exact (single_le_sum (f := fun z : ℕ × ℕ => |OG x A z.1 B z.2-GX x A z.1 B z.2|) (fun _ _ => abs_nonneg _) (a := (a,b)) (by simp [ha,hb])).trans this
lemma tf_eq {A a} (p : A < 10) (q : a < 5) (z) : tf A a z = tA (fun f g => f z.1*g z.2) A a := by
  obtain ⟨l,m,-⟩ := f15 F; obtain ⟨-,-,P,Q⟩ := f16 F A p
  --> l : nP ≤ nQ;  m : nQ ≤ nV
  --> P : ∀ m < nV, m < nP ∨ ph0 A m = 0 ∧ ∀ a < 5, xi A a m = 0 ∧ ∀ k < nK, pp A a k m = 0
  --> Q : ∀ m < nV, m < nQ ∨ ∀ a < 5, et A a m = 0 ∧ ∀ k < nK, pq A a k m = 0
  have e (c d : ℕ → ℝ) (u : ∀ i < nV, nP ≤ i → c i = 0) (v : ∀ i < nV, nQ ≤ i → d i = 0) : lf A c z.1*lf A d z.2 = ∑ m ∈ range nP, ∑ n ∈ range nQ, c m*d n*(gl A m z.1*gl A n z.2) := by
    rw [lf, lc_app, lc_app, strunc (l.trans m) fun i a b => by simp [u i a b], strunc m fun i a b => by simp [v i a b], sum_mul_sum]; /-> ⊢ ∑ i ∈ range nP, ∑ j ∈ range nQ, c i * (gl A i) z.1 * (d j * (gl A j) z.2) = … -/ sring
  replace P (i h) (k : nP ≤ i) := (P i h).resolve_left (by omega)
  --> P : ∀ i < nV, nP ≤ i → ph0 A i = 0 ∧ ∀ a < 5, xi A a i = 0 ∧ ∀ k < nK, pp A a k i = 0
  replace Q (i h) (k : nQ ≤ i) := (Q i h).resolve_left (by omega) a q
  --> Q : ∀ i < nV, nQ ≤ i → et A a i = 0 ∧ ∀ k < nK, pq A a k i = 0
  have Z (i) (h : i < nV) (k : nP ≤ i) : ph A i = 0 := by simp [ph, (P i h k).1]
  rw [tA, ph', e _ _ Z fun i h k => (Q i h k).1, e _ _ (fun i h k => ((P i h k).2 a q).1) fun i h k => Z i h (by omega),
    rcg (n := nK) fun j n => by rw [e _ _ (fun i h k => ((P i h k).2 a q).2 j n) fun i h k => (Q i h k).2 j n]]
  --> ⊢ tf A a z = ∑ m ∈ range nP, ∑ n ∈ range nQ, ph A m * et A a n * ((gl A m) z.1 * (gl A n) z.2) + ∑ m ∈ range nP, ∑ n ∈ range nQ, xi A a m * ph A n * ((gl A m) z.1 * (gl A n) z.2) + ∑ i ∈ range nK, ss A a i * ∑ m ∈ range nP, ∑ n ∈ range nQ, pp A a i m * pq A a i n * ((gl A m) z.1 * (gl A n) z.2)
  simp only [tf, tt, add_mul, sum_add_distrib, mul_sum, sum_comm (s := range nK)]; congr 1; /-> ⊢ ∑ x ∈ range nP, ∑ x_1 ∈ range nQ, (∑ k ∈ range nK, ss A a k * (pp A a k x * pq A a k x_1)) * ((gl A x) z.1 * (gl A x_1) z.2) = ∑ x ∈ range nP, ∑ y ∈ range nQ, ∑ x_1 ∈ range nK, ss A a x_1 * (pp A a x_1 x * pq A a x_1 y * ((gl A x) z.1 * (gl A y) z.2)) -/ sring
lemma pair {w : Space × Space → ℝ} (b : BI w) {c} (W : Has (fun z : Space × Space => w z*w z*ws ‖z.1-z.2‖) c) :
    hS (fun p q r k => am p q w*am r k w)+hS (fun p q r k => am q p w*am k r w) ≤ c := by
  let Θ (x : ℕ → ℝ) (z) := ∑ i ∈ range 50, x i*tf (i/5) (i%5) z
  let G (x i j : ℕ) := OG x (i/5) (i%5) (j/5) (j%5)
  let M (x i j : ℕ) := dl (i/5) (j/5) (MX x (i/5) (i%5) (j%5))
  have g0 (x y) : HO (Θ x) (Θ y) (Bf 50 50 (G 0) x y) := HO.sl _ fun i _ => .ml _ (.sy (.sl _ fun j _ => .ml _ (has_OG F (by omega) (by omega) _ _).1.sy))
  have g1 (x y) : HO (Θ x) (fun z => Θ y z.swap) (Bf 50 50 (G 1) x y) := HO.sl _ fun i _ => .ml _ (.sy (.sl _ fun j _ => .ml _ (has_OG F (by omega) (by omega) _ _).2.sy))
  have t (m : SS → SS → ℝ) (S : Space × Space → Space × Space) (h : ∀ f g : SS, Has (fun z => f (S z).1*g (S z).2*w z) (m f g)) (x) : Has (fun z => Θ x (S z)*w z) (∑ i ∈ range 50, x i*tA m (i/5) (i%5)) :=
    (HasM.rs _ fun i _ => (((h _ _).add (h _ _)).add (HasM.rs _ fun k _ => (h _ _).mul _)).mul _).cg (fun z => by
      --> m : SS → SS → ℝ;  S : Space × Space → Space × Space
      --> h : ∀ (f g : SS), Has (fun z => f (S z).1 * g (S z).2 * w z) (m f g);  x : ℕ → ℝ;  z : Space × Space
      --> ⊢ Θ x (S z) * w z = ∑ i ∈ range 50, x i * ((ph' (i / 5)) (S z).1 * (lf (i / 5) (et (i / 5) (i % 5))) (S z).2 * w z + (lf (i / 5) (xi (i / 5) (i % 5))) (S z).1 * (ph' (i / 5)) (S z).2 * w z + ∑ i_1 ∈ range nK, ss (i / 5) (i % 5) i_1 * ((lf (i / 5) (pp (i / 5) (i % 5) i_1)) (S z).1 * (lf (i / 5) (pq (i / 5) (i % 5) i_1)) (S z).2 * w z))
      rw [sum_mul]; refine rcg fun i _ => ?_; rw [tf_eq F (by omega) (by omega)]; simp only [tA, add_mul, sum_mul, mul_assoc]) rfl
  have a (f g : SS) : Has _ (am f g w) := (((sbi f).prod (sbi g)).mul b).i.has
  --> a : ∀ (f g : SS), Has (fun x => f x.1 * g x.2 * w x) (am f g w)
  let x (i : ℕ) := am (ph' (i/5)) (v' (i/5) (i%5)) w
  let y (i : ℕ) := am (v' (i/5) (i%5)) (ph' (i/5)) w
  have I := ((((t (am · · w) id a x).add (t (fun f g => am g f w) Prod.swap (fun f g => (a g f).cg (fun z => by simp [mul_comm]) rfl) y)).mul 2).sub ((((g0 x x).add (g0 y y).sp).add (g1 x y)).add (g1 y x).sp)).lae W (aene2.mono fun z h => by
    --> z : Space × Space;  h : 0 < ‖z.1 - z.2‖
    --> ⊢ 2 * (Θ x (id z) * w z + Θ y z.swap * w z) - (Θ x z * Θ x z * OM (‖z.1 - z.2‖ ^ 2) + (fun z => Θ y z.swap) z * (fun z => Θ y z.swap) z * OM (‖z.1 - z.2‖ ^ 2) + Θ x z * (fun z => Θ y z.swap) z * OM (‖z.1 - z.2‖ ^ 2) + (fun z => Θ y z.swap) z * (fun z => Θ x z.swap.swap) z * OM (‖z.1 - z.2‖ ^ 2)) ≤ w z * w z * ws ‖z.1 - z.2‖
    obtain ⟨p,q⟩ := OM_ws F h
    --> p : 0 < OM (‖z.1 - z.2‖ ^ 2);  q : 1 ≤ ws ‖z.1 - z.2‖ * OM (‖z.1 - z.2‖ ^ 2)
    simp only [id, Prod.swap_swap]; refine le_of_mul_le_mul_left ?_ p
    --> ⊢ OM (‖z.1 - z.2‖ ^ 2) * (2 * (Θ x z * w z + Θ y z.swap * w z) - (… + Θ y z.swap * Θ y z.swap * OM (‖z.1 - z.2‖ ^ 2) + Θ x z * Θ y z.swap * OM (‖z.1 - z.2‖ ^ 2) + Θ y z.swap * Θ x z * OM (‖z.1 - z.2‖ ^ 2))) ≤ OM (‖z.1 - z.2‖ ^ 2) * (w z * w z * ws ‖z.1 - z.2‖)
    linear_combination sq_nonneg (w z-OM (‖z.1-z.2‖^2)*(Θ x z+Θ y z.swap))+w z^2*q)
  --> I : 2 * (∑ i ∈ range 50, x i * tA (fun x1 x2 => am x1 x2 w) (i / 5) (i % 5) + ∑ i ∈ range 50, y i * tA (fun f g => am g f w) (i / 5) (i % 5)) - (Bf 50 50 (G 0) x x + Bf 50 50 (G 0) y y + Bf 50 50 (G 1) x y + Bf 50 50 (G 1) y x) ≤ c
  have er (k) (h : k < 2) (s : ℝ) (hs : |s| = 1) (x) := Bf_schur (n := 50) (x := x) (M := fun i j => s*(G k i j-GX k (i/5) (i%5) (j/5) (j%5))) (K := fun i j => geps+dl (i/5) (j/5) gep2)
    (fun i _ j _ => by rw [abs_mul, hs, one_mul]; apply OG_err F <;> omega) fun _ _ => by rw [dl_c]
  --> er : ∀ k < 2, ∀ (s : ℝ), |s| = 1 → ∀ (x : ℕ → ℝ), Bf 50 50 (fun i j => s * (G k i j - GX k (i / 5) (i % 5) (j / 5) (j % 5))) x x ≤ ∑ i ∈ range 50, (∑ j ∈ range 50, (geps + dl (i / 5) (j / 5) gep2)) * x i ^ 2
  simp only [Bf_mul, Bf_sub, dl_s] at er
  --> er : ∀ k < 2, ∀ (s : ℝ), |s| = 1 → ∀ (x : ℕ → ℝ), s * (Bf 50 50 (G k) x x - Bf 50 50 (fun i j => …) x x) ≤ (50 * geps + 5 * gep2) * ∑ i ∈ range 50, x i ^ 2
  have ex (K) : Bf 50 50 K (x+y) (x+y) = Bf 50 50 K x x+Bf 50 50 K y y+Bf 50 50 K x y+Bf 50 50 K y x ∧ Bf 50 50 K (x-y) (x-y) = Bf 50 50 K x x+Bf 50 50 K y y-Bf 50 50 K x y-Bf 50 50 K y x := by
    simp only [Bf, Pi.add_apply, Pi.sub_apply]; constructor <;> sring
  have P := Bf_psd (f19 F).1 (x+y); have Q := Bf_psd (f19 F).2 (x-y)
  --> P : 0 ≤ Bf 50 50 (fun i j => Gs 0 i j + Gs 1 i j - dl i j (100 * geps + 10 * gep2)) (x + y) (x + y)
  --> Q : 0 ≤ Bf 50 50 (fun i j => Gs 0 i j - Gs 1 i j - dl i j (100 * geps + 10 * gep2)) (x - y) (x - y)
  have E1 := er 0 (by simp) 1 (by simp) (x+y); have E2 := er 1 (by simp) 1 (by simp) (x+y); have E3 := er 0 (by simp) 1 (by simp) (x-y); have E4 := er 1 (by simp) (-1) (by simp) (x-y)
  --> E1 : 1 * (Bf 50 50 (G 0) (x + y) (x + y) - Bf 50 50 (fun i j => GX 0 (i / 5) (i % 5) (j / 5) (j % 5)) (x + y) (x + y)) ≤ (50 * geps + 5 * gep2) * ∑ i ∈ range 50, (x + y) i ^ 2
  --> E2 : 1 * (Bf 50 50 (G 1) (x + y) (x + y) - Bf 50 50 (fun i j => GX 1 (i / 5) (i % 5) (j / 5) (j % 5)) (x + y) (x + y)) ≤ (50 * geps + 5 * gep2) * ∑ i ∈ range 50, (x + y) i ^ 2
  --> E3 : 1 * (Bf 50 50 (G 0) (x - y) (x - y) - Bf 50 50 (fun i j => GX 0 (i / 5) (i % 5) (j / 5) (j % 5)) (x - y) (x - y)) ≤ (50 * geps + 5 * gep2) * ∑ i ∈ range 50, (x - y) i ^ 2
  --> E4 : -1 * (Bf 50 50 (G 1) (x - y) (x - y) - Bf 50 50 (fun i j => GX 1 (i / 5) (i % 5) (j / 5) (j % 5)) (x - y) (x - y)) ≤ (50 * geps + 5 * gep2) * ∑ i ∈ range 50, (x - y) i ^ 2
  simp only [Gs, Bf_sub, Bf_add, Bf_dl fun _ => 100*geps+10*gep2, ← mul_sum] at P Q
  --> P : 0 ≤ Bf 50 50 (fun i j => dl (i / 5) (j / 5) (MX 0 (i / 5) (i % 5) (j % 5))) (x + y) (x + y) - Bf 50 50 (fun i j => GX 0 (i / 5) (i % 5) (j / 5) (j % 5)) (x + y) (x + y) + (Bf 50 50 (fun i j => dl (i / 5) (j / 5) (MX 1 (i / 5) (i % 5) (j % 5))) (x + y) (x + y) - Bf 50 50 (fun i j => GX 1 (i / 5) (i % 5) (j / 5) (j % 5)) (x + y) (x + y)) - (100 * geps + 10 * gep2) * ∑ i ∈ range 50, (x + y) i ^ 2
  --> Q : 0 ≤ Bf 50 50 (fun i j => dl (i / 5) (j / 5) (MX 0 (i / 5) (i % 5) (j % 5))) (x - y) (x - y) - Bf 50 50 (fun i j => GX 0 (i / 5) (i % 5) (j / 5) (j % 5)) (x - y) (x - y) - (Bf 50 50 (fun i j => dl (i / 5) (j / 5) (MX 1 (i / 5) (i % 5) (j % 5))) (x - y) (x - y) - Bf 50 50 (fun i j => GX 1 (i / 5) (i % 5) (j / 5) (j % 5)) (x - y) (x - y)) - (100 * geps + 10 * gep2) * ∑ i ∈ range 50, (x - y) i ^ 2
  simp only [(ex _).1, (ex _).2] at P Q E1 E2 E3 E4
  --> E1 : 1 * (Bf 50 50 (G 0) x x + Bf 50 50 (G 0) y y + Bf 50 50 (G 0) x y + Bf 50 50 (G 0) y x - (Bf 50 50 … x x + Bf 50 50 (fun i j => GX 0 (i / 5) (i % 5) (j / 5) (j % 5)) y y + Bf 50 50 (fun i j => GX 0 (i / 5) (i % 5) (j / 5) (j % 5)) x y + Bf 50 50 (fun i j => GX 0 (i / 5) (i % 5) (j / 5) (j % 5)) y x)) ≤ …
  --> E2 : 1 * (Bf 50 50 (G 1) x x + Bf 50 50 (G 1) y y + Bf 50 50 (G 1) x y + Bf 50 50 (G 1) y x - (Bf 50 50 … x x + Bf 50 50 (fun i j => GX 1 (i / 5) (i % 5) (j / 5) (j % 5)) y y + Bf 50 50 (fun i j => GX 1 (i / 5) (i % 5) (j / 5) (j % 5)) x y + Bf 50 50 (fun i j => GX 1 (i / 5) (i % 5) (j / 5) (j % 5)) y x)) ≤ …
  --> E3 : 1 * (Bf 50 50 (G 0) x x + Bf 50 50 (G 0) y y - Bf 50 50 (G 0) x y - Bf 50 50 (G 0) y x - (Bf 50 50 … x x + Bf 50 50 (fun i j => GX 0 (i / 5) (i % 5) (j / 5) (j % 5)) y y - Bf 50 50 (fun i j => GX 0 (i / 5) (i % 5) (j / 5) (j % 5)) x y - Bf 50 50 (fun i j => GX 0 (i / 5) (i % 5) (j / 5) (j % 5)) y x)) ≤ …
  --> E4 : -1 * (Bf 50 50 (G 1) x x + Bf 50 50 (G 1) y y - Bf 50 50 (G 1) x y - Bf 50 50 (G 1) y x - (Bf 50 50 … x x + Bf 50 50 (fun i j => GX 1 (i / 5) (i % 5) (j / 5) (j % 5)) y y - Bf 50 50 (fun i j => GX 1 (i / 5) (i % 5) (j / 5) (j % 5)) x y - Bf 50 50 (fun i j => GX 1 (i / 5) (i % 5) (j / 5) (j % 5)) y x)) ≤ …
  have bm (k) (x : ℕ → ℝ) (y : ℕ → ℕ → ℝ) : Bf 50 50 (M k) x (fun j => y (j/5) (j%5)) = ∑ i ∈ range 50, x i*∑ b ∈ range 5, y (i/5) b*MX k (i/5) (i%5) b := rcg fun i h => by
    --> I : 2 * (∑ i ∈ range 50, x✝ i * … + ∑ i ∈ range 50, y✝ i * …) - (Bf 50 50 (G 0) x✝ x✝ + Bf 50 50 (G 0) y✝ y✝ + Bf 50 50 (G 1) x✝ y✝ + Bf 50 50 (G 1) y✝ x✝) ≤ c
    --> ex : ∀ (K : ℕ → ℕ → ℝ), Bf 50 50 K (x✝ + y✝) (x✝ + y✝) = Bf 50 50 K x✝ x✝ + Bf 50 50 K y✝ y✝ + Bf 50 50 K x✝ y✝ + Bf 50 50 K y✝ x✝ ∧ Bf 50 50 K (x✝ - y✝) (x✝ - y✝) = Bf 50 50 K x✝ x✝ + Bf 50 50 K y✝ y✝ - Bf 50 50 K x✝ y✝ - Bf 50 50 K y✝ x✝
    --> E1 : 1 * (Bf 50 50 (G 0) x✝ x✝ + Bf 50 50 (G 0) y✝ y✝ + Bf 50 50 (G 0) x✝ y✝ + Bf 50 50 (G 0) y✝ x✝ - (Bf 50 50 … x✝ x✝ + Bf 50 50 … y✝ y✝ + Bf 50 50 … x✝ y✝ + Bf 50 50 … y✝ x✝)) ≤ (50 * geps + 5 * gep2) * ∑ i ∈ range 50, (x✝ + y✝) i ^ 2
    --> E2 : 1 * (Bf 50 50 (G 1) x✝ x✝ + Bf 50 50 (G 1) y✝ y✝ + Bf 50 50 (G 1) x✝ y✝ + Bf 50 50 (G 1) y✝ x✝ - (Bf 50 50 … x✝ x✝ + Bf 50 50 … y✝ y✝ + Bf 50 50 … x✝ y✝ + Bf 50 50 … y✝ x✝)) ≤ (50 * geps + 5 * gep2) * ∑ i ∈ range 50, (x✝ + y✝) i ^ 2
    --> E3 : 1 * (Bf 50 50 (G 0) x✝ x✝ + Bf 50 50 (G 0) y✝ y✝ - Bf 50 50 (G 0) x✝ y✝ - Bf 50 50 (G 0) y✝ x✝ - (Bf 50 50 … x✝ x✝ + Bf 50 50 … y✝ y✝ - Bf 50 50 … x✝ y✝ - Bf 50 50 … y✝ x✝)) ≤ (50 * geps + 5 * gep2) * ∑ i ∈ range 50, (x✝ - y✝) i ^ 2
    --> E4 : -1 * (Bf 50 50 (G 1) x✝ x✝ + Bf 50 50 (G 1) y✝ y✝ - Bf 50 50 (G 1) x✝ y✝ - Bf 50 50 (G 1) y✝ x✝ - (Bf 50 50 … x✝ x✝ + Bf 50 50 … y✝ y✝ - Bf 50 50 … x✝ y✝ - Bf 50 50 … y✝ x✝)) ≤ (50 * geps + 5 * gep2) * ∑ i ∈ range 50, (x✝ - y✝) i ^ 2
    --> k : ℕ;  y : ℕ → ℕ → ℝ;  i : ℕ;  h : i < 50
    --> ⊢ x i * ∑ j ∈ range 50, (fun j => y (j / 5) (j % 5)) j * M k i j = x i * ∑ b ∈ range 5, y (i / 5) b * MX k (i / 5) (i % 5) b
    rw [sdm 10 5 fun B b => y B b*dl (i/5) B (MX k (i/5) (i%5) b), sum_comm]; /-> ⊢ x i * ∑ y_1 ∈ range 5, ∑ x ∈ range 10, y x y_1 * dl (i / 5) x (MX k (i / 5) (i % 5) y_1) = … -/ simp [dl, show i/5 < 10 by omega]
  have hs (m : SS → SS → ℝ) : hS (fun p q r k => m p q*m r k) = 2*∑ i ∈ range 50, m (ph' (i/5)) (v' (i/5) (i%5))*tA m (i/5) (i%5)
      -Bf 50 50 (M 0) (fun i => m (ph' (i/5)) (v' (i/5) (i%5))) (fun i => m (ph' (i/5)) (v' (i/5) (i%5)))-Bf 50 50 (M 1) (fun i => m (ph' (i/5)) (v' (i/5) (i%5))) (fun i => m (v' (i/5) (i%5)) (ph' (i/5))) := by
    rw [bm 0 _ fun A a => m (ph' A) (v' A a), bm 1 _ fun A a => m (v' A a) (ph' A), hS, ← sdm, mul_sum, ← sum_sub_distrib, ← sum_sub_distrib]
    --> ⊢ ∑ i ∈ range (10 * 5), hA (fun p q r k => m p q * m r k) (i / 5) (i % 5) = ∑ x ∈ range 50, (2 * (m (ph' (x / 5)) (v' (x / 5) (x % 5)) * tA m (x / 5) (x % 5)) - m (ph' (x / 5)) (v' (x / 5) (x % 5)) * ∑ b ∈ range 5, m (ph' (x / 5)) (v' (x / 5) b) * MX 0 (x / 5) (x % 5) b - m (ph' (x / 5)) (v' (x / 5) (x % 5)) * ∑ b ∈ range 5, m (v' (x / 5) b) (ph' (x / 5)) * MX 1 (x / 5) (x % 5) b)
    refine rcg fun i _ => ?_
    --> i : ℕ;  x✝ : i < 10 * 5
    --> ⊢ … = 2 * (m (ph' (i / 5)) (v' (i / 5) (i % 5)) * tA m (i / 5) (i % 5)) - m (ph' (i / 5)) (v' (i / 5) (i % 5)) * ∑ b ∈ range 5, m (ph' (i / 5)) (v' (i / 5) b) * MX 0 (i / 5) (i % 5) b - m (ph' (i / 5)) (v' (i / 5) (i % 5)) * ∑ b ∈ range 5, m (v' (i / 5) b) (ph' (i / 5)) * MX 1 (i / 5) (i % 5) b
    simp only [hA, tA, mul_left_comm (MX _ _ _ _), mul_left_comm (ss _ _ _), ← mul_sum]; simp only [mul_comm (MX _ _ _ _)]; ring
  rw [hs (am · · w), hs fun f g => am g f w]
  linear_combination I+(P+Q+E1+E2+E3+E4)/2
variable {N : ℕ} {s : Finset (Fin N)} {u : VV N}
omit F in
lemma rS {m : SS → SS → (Space × Space → ℝ) → ℝ} (h : ∀ p q r k, R2 u (fun w => m p q w*m r k w) (GG univ u p q r k)) : R2 u (fun w => hS fun p q r k => m p q w*m r k w) (hS (GG univ u)) :=
  Rp.rs _ fun A => .rs _ fun a => .sub (.sub (.mul (.add (.add (h _ _ _ _) (h _ _ _ _)) (.rs _ fun _ => .mul (h _ _ _ _) _)) _) (.rs _ fun _ => .mul (h _ _ _ _) _)) (.rs _ fun _ => .mul (h _ _ _ _) _)
def LB (B : SS → SS → ℝ) (A a : ℕ) := 2*B (lf A (av A a)) (v' A a)-B (lf A (bv A a)) (v' A a)+(2*cB A a-cA A a)*B (ph' A) (v' A a)+2*cV A a*B (ph' A) (lf A (bv A a))-cV A a*B (ph' A) (lf A (av A a))
  +hp A a*B (ph' A) (ph' A)-∑ k ∈ range nK, pw A a k*B (lf A (pp A a k)) (lf A (pp A a k))
lemma corel (M : Fm s u) : Lc+∑ A ∈ range 10, ∑ a ∈ range 5, LB (gm univ u · ·) A a ≤ hS (GG univ u) := by
  simp only [Lc, hS, ← sum_add_distrib]; refine rle fun A p => rle fun a q => ?_
  --> A : ℕ;  p : A < 10;  a : ℕ;  q : a < 5
  --> ⊢ cV A a * (2 * cA A a - 4 * cB A a) - 2 * hp A a + … ≤ hA (GG univ u) A a
  obtain ⟨n,t,-⟩ := f16 F A p
  --> n : 0 < phn A;  t : ∀ x < 2, ∀ a < 5, 0 < ta x A a
  have o : ip (ph' A) (ph' A) = 1 := by
    have e : ph' A = (1/√(phn A))•lf A (ph0 A) := lc_mul _ _ _ _
    have : ip (lf A (ph0 A)) (lf A (ph0 A)) = phn A := ip_lf _ _ _
    simp [e, this]; field_simp; /-> ⊢ phn A = √(phn A) ^ 2 -/ exact (sq_sqrt n.le).symm
  have J := M.J (ph' A) (lf A (av A a)) (v' A a) o (t 0 (by simp) a q)
  --> J : 2 * ((gm univ u) (lf A (av A a))) (v' A a) - (ip (ph' A)) (lf A (av A a)) * ((gm univ u) (ph' A)) (v' A a) - (ip (ph' A)) (v' A a) * ((gm univ u) (ph' A)) (lf A (av A a)) + 2 * (ip (ph' A)) (lf A (av A a)) * (ip (ph' A)) (v' A a) - (ip (lf A (av A a) + ta 0 A a • v' A a)) (lf A (av A a) + ta 0 A a • v' A a) / (2 * ta 0 A a) * (2 - ((gm univ u) (ph' A)) (ph' A)) ≤ GG univ u (ph' A) (v' A a) (ph' A) (lf A (av A a))
  have X := M.X (ph' A) (lf A (bv A a)) (v' A a) o (t 1 (by simp) a q)
  have K := rle (n := nK) fun k _ => show -(pw A a k*gm univ u (lf A (pp A a k)) (lf A (pp A a k)))-ss A a k^2*GG univ u (ph' A) (v' A a) (ph' A) (v' A a) ≤ 2*(ss A a k*GG univ u (ph' A) (v' A a) (lf A (pp A a k)) (lf A (pq A a k))) by
    have := M.up (lf A (pp A a k)) (lf A (pq A a k)) (la A a k)
    --> this : GG univ u (lf A (pp A a k)) (lf A (pq A a k)) (lf A (pp A a k)) (lf A (pq A a k)) ≤ ((ip (lf A (pq A a k))) (lf A (pq A a k)) + (ip (lf A (pq A a k) - la A a k • lf A (pp A a k))) (lf A (pq A a k) - la A a k • lf A (pp A a k))) * ((gm univ u) (lf A (pp A a k))) (lf A (pp A a k))
    rw [pw, ← ip_lf, ← ip_lf]; simp only [lf, lc_sub, lc_mul] at this ⊢
    --> this : GG univ u (lc nV (gl A) (pp A a k)) (lc nV (gl A) (pq A a k)) (lc nV (gl A) (pp A a k)) (lc nV (gl A) (pq A a k)) ≤ ((ip (lc nV (gl A) (pq A a k))) (lc nV (gl A) (pq A a k)) + (ip (lc nV (gl A) (pq A a k) - la A a k • lc nV (gl A) (pp A a k))) (lc nV (gl A) (pq A a k) - la A a k • lc nV (gl A) (pp A a k))) * ((gm univ u) (lc nV (gl A) (pp A a k))) (lc nV (gl A) (pp A a k))
    --> ⊢ -(((ip (lc nV (gl A) (pq A a k))) (lc nV (gl A) (pq A a k)) + (ip (lc nV (gl A) (pq A a k) - la A a k • lc nV (gl A) (pp A a k))) (lc nV (gl A) (pq A a k) - la A a k • lc nV (gl A) (pp A a k))) * ((gm univ u) (lc nV (gl A) (pp A a k))) (lc nV (gl A) (pp A a k))) - … ≤ 2 * (ss A a k * GG univ u (ph' A) (v' A a) (lc nV (gl A) (pp A a k)) (lc nV (gl A) (pq A a k)))
    linear_combination this+GG_cs (u := u) (lc nV (gl A) (pp A a k)) (lc nV (gl A) (pq A a k)) (ph' A) (v' A a) (ss A a k)
  --> K : ∑ i ∈ range nK, (-(pw A a i * ((gm univ u) (lf A (pp A a i))) (lf A (pp A a i))) - ss A a i ^ 2 * GG univ u (ph' A) (v' A a) (ph' A) (v' A a)) ≤ ∑ i ∈ range nK, 2 * (ss A a i * GG univ u (ph' A) (v' A a) (lf A (pp A a i)) (lf A (pq A a i)))
  rw [sum_sub_distrib, sum_neg_distrib, ← sum_mul, ← mul_sum] at K
  --> K : -∑ x ∈ range nK, pw A a x * ((gm univ u) (lf A (pp A a x))) (lf A (pp A a x)) - (∑ i ∈ range nK, ss A a i ^ 2) * … ≤ 2 * ∑ i ∈ range nK, ss A a i * …
  have ea : lf A (av A a) = (2:ℝ)•lf A (et A a)-lc 5 (v' A) (MX 0 A a)-(∑ k ∈ range nK, ss A a k^2)•v' A a := by
    unfold av; simp only [lf, lc_sub, lc_mul, lc_sum]; /-> ⊢ 2 • lc nV (gl A) (et A a) - ∑ x ∈ range 5, MX 0 A a x • lc nV (gl A) (vv A x) - (∑ k ∈ range nK, ss A a k ^ 2) • lc nV (gl A) (vv A a) = 2 • lc nV (gl A) (et A a) - lc 5 (v' A) (MX 0 A a) - … -/ rfl
  have eb : lf A (bv A a) = (2:ℝ)•lf A (xi A a)-lc 5 (v' A) (MX 1 A a) := by
    unfold bv; simp only [lf, lc_sub, lc_mul, lc_sum]; /-> ⊢ 2 • lc nV (gl A) (xi A a) - ∑ x ∈ range 5, MX 1 A a x • lc nV (gl A) (vv A x) = 2 • lc nV (gl A) (xi A a) - lc 5 (v' A) (MX 1 A a) -/ rfl
  conv_rhs at J => rw [← G4e, ea, map_sub, map_sub, map_smul, map_smul, lc_l]; simp only [G4e, smul_eq_mul]
  --> J : … ≤ 2 * GG univ u (ph' A) (v' A a) (ph' A) (lf A (et A a)) - ∑ i ∈ range 5, MX 0 A a i * GG univ u (ph' A) (v' A a) (ph' A) (v' A i) - (∑ k ∈ range nK, ss A a k ^ 2) * GG univ u (ph' A) (v' A a) (ph' A) (v' A a)
  conv_rhs at X => rw [← G4e, eb, map_sub, map_smul, lc_l]; simp only [G4e, smul_eq_mul, GG_c (v' A a) (ph' A)]
  have h : hp A a = ip (lf A (av A a)+ta 0 A a•v' A a) (lf A (av A a)+ta 0 A a•v' A a)/(2*ta 0 A a)+ip (lf A (bv A a)-ta 1 A a•v' A a) (lf A (bv A a)-ta 1 A a•v' A a)/(2*ta 1 A a) := by
    rw [hp, ← ip_lf, ← ip_lf]; /-> ⊢ (ip (lf A fun m => av A a m + ta 0 A a * vv A a m)) (lf A fun n => av A a n + ta 0 A a * vv A a n) / (2 * ta 0 A a) + (ip (lf A fun m => bv A a m - ta 1 A a * vv A a m)) (lf A fun n => bv A a n - ta 1 A a * vv A a n) / (2 * ta 1 A a) = … -/ simp only [lf, v', lc_add, lc_sub, lc_mul]
  rw [LB, hA, tA, h, show cA A a = ip (ph' A) _ from (ip_lf _ _ _).symm, show cB A a = ip (ph' A) _ from (ip_lf _ _ _).symm, show cV A a = ip (ph' A) (v' A a) from (ip_lf _ _ _).symm]
  linear_combination J+X+K
lemma onebody2 (f : SS) {v} (hv : Has (fun x => f x*f x*VS x) v) : v ≤ TT f f+kap*ip f f+∑ j ∈ range nF, ip (lc N2 gg (Fr j)) f*ip (lc N2 gg (Fr j)) f+∑ A ∈ range 10, ∑ a ∈ range 5, LB (fun p q => ip p f*ip q f) A a := by
  have O := onebody F f hv
  --> O : v + ∑ j ∈ range Nn, (ip (fm j)) f ^ 2 ≤ (TT f) f + kap * (ip f) f + ∑ j ∈ range Np, (ip (fp j)) f ^ 2
  have l (n v c) : ip (lc n v c) f = ∑ i ∈ range n, ip (v i) f*c i := by rw [ip_c, lc_l]; /-> ⊢ ∑ i ∈ range n, c i * (ip f) (v i) = ∑ i ∈ range n, (ip (v i)) f * c i -/ simp only [ip_c f, mul_comm]
  have S (x n) : ∑ j ∈ range (10*n), ip (lc N2 gg (Fs x (j/n) (j%n))) f^2 = ∑ A ∈ range 10, ∑ j ∈ range n, (∑ m ∈ range nV, ip (gl A m) f*Fl x A j m)^2 := by
    rw [sdm 10 n fun A j => ip (lc N2 gg (Fs x A j)) f^2]; refine rcg fun A h => rcg fun j _ => ?_
    --> A : ℕ;  h : A < 10;  j : ℕ;  x✝ : j < n
    --> ⊢ (ip (lc N2 gg (Fs x A j))) f ^ 2 = (∑ m ∈ range nV, (ip (gl A m)) f * Fl x A j m) ^ 2
    simp only [l, Fs, mul_sum]; rw [sum_comm]; congr 1; /-> ⊢ ∑ y ∈ range nV, ∑ x_1 ∈ range N2, (ip (gg x_1)) f * dl (loc A y) x_1 (Fl x A j y) = ∑ m ∈ range nV, (ip (gl A m)) f * Fl x A j m -/ exact rcg fun m k => by simp [dl, gl, (f15 F).2.2.1 A h m k]
  have P : ∑ j ∈ range Np, ip (fp j) f^2 = ∑ j ∈ range (10*Numerics.lp), ip (lc N2 gg (Fs 0 (j/Numerics.lp) (j%Numerics.lp))) f^2+∑ j ∈ range nF, ip (lc N2 gg (Fr j)) f*ip (lc N2 gg (Fr j)) f := by
    rw [Np, sum_range_add]; congr 1 <;> refine rcg fun j h => ?_ <;> unfold fp Fp
    --> j : ℕ;  h : j < 10 * Numerics.lp
    --> ⊢ (ip (lc N2 gg fun m => if j < 10 * Numerics.lp then Fs 0 (j / Numerics.lp) (j % Numerics.lp) m else Fr (j - 10 * Numerics.lp) m)) f ^ 2 = …
    · simp only [if_pos h]
    --> j : ℕ;  h : j < nF
    --> ⊢ (ip (lc N2 gg fun m => if 10 * Numerics.lp + j < 10 * Numerics.lp then Fs 0 ((10 * Numerics.lp + j) / Numerics.lp) ((10 * Numerics.lp + j) % Numerics.lp) m else Fr (10 * Numerics.lp + j - 10 * Numerics.lp) m)) f ^ 2 = …
    · simp only [nlt, if_false, Nat.add_sub_cancel_left, sq]
  have Q : ∑ j ∈ range Nn, ip (fm j) f^2 = _ := S 1 ln
  --> Q : ∑ j ∈ range Nn, (ip (fm j)) f ^ 2 = ∑ A ∈ range 10, ∑ j ∈ range ln, (∑ m ∈ range nV, (ip (gl A m)) f * Fl 1 A j m) ^ 2
  rw [P, Q, S] at O
  --> O : v + ∑ A ∈ range 10, ∑ j ∈ range ln, (∑ m ∈ range nV, (ip (gl A m)) f * Fl 1 A j m) ^ 2 ≤ (TT f) f + kap * (ip f) f + (∑ A ∈ range 10, ∑ j ∈ range Numerics.lp, (∑ m ∈ range nV, (ip (gl A m)) f * Fl 0 A j m) ^ 2 + ∑ j ∈ range nF, (ip (lc N2 gg (Fr j))) f * (ip (lc N2 gg (Fr j))) f)
  have R := rle fun A h => Bf_psd (f20 F A h) fun m => ip (gl A m) f
  --> R : ∑ i ∈ range 10, 0 ≤ ∑ i ∈ range 10, Bf nV nV (fun m n => LL i m n - ∑ j ∈ range Numerics.lp, Fl 0 i j m * Fl 0 i j n + ∑ j ∈ range ln, Fl 1 i j m * Fl 1 i j n) (fun m => (ip (gl i m)) f) fun m => (ip (gl i m)) f
  have L (A) : Bf nV nV (LL A) (fun m => ip (gl A m) f) (fun m => ip (gl A m) f) = ∑ a ∈ range 5, LB (fun p q => ip p f*ip q f) A a := by
    have e (c d) : ip (lf A c) f*ip (lf A d) f = Bf nV nV (fun m n => c m*d n) (fun m => ip (gl A m) f) (fun m => ip (gl A m) f) := by rw [lf, l, l, sum_mul_sum, Bf]; /-> ⊢ ∑ i ∈ range nV, ∑ j ∈ range nV, (ip (gl A i)) f * c i * ((ip (gl A j)) f * d j) = ∑ i ∈ range nV, (ip (gl A i)) f * ∑ j ∈ range nV, (ip (gl A j)) f * (c i * d j) -/ sring
    have s (k x) (M : ℕ → ℕ → ℕ → ℝ) : ∑ a ∈ range k, Bf nV nV (M a) x x = Bf nV nV (fun m n => ∑ a ∈ range k, M a m n) x x := by
      simp only [Bf, mul_sum]; rw [sum_comm]; /-> ⊢ ∑ y ∈ range nV, ∑ x_1 ∈ range k, ∑ i ∈ range nV, x y * (x i * M x_1 y i) = ∑ x_1 ∈ range nV, ∑ x_2 ∈ range nV, ∑ i ∈ range k, x x_1 * (x x_2 * M i x_1 x_2) -/ exact rcg fun _ _ => sum_comm
    simp only [LB, ph', v', e]; simp only [← Bf_mul, s, ← Bf_add, ← Bf_sub]
    --> ⊢ … = Bf nV nV (fun m n => ∑ a ∈ range 5, (2 * (av A a m * vv A a n) - bv A a m * vv A a n + (2 * cB A a - cA A a) * (ph A m * vv A a n) + 2 * cV A a * (ph A m * bv A a n) - cV A a * (ph A m * av A a n) + hp A a * (ph A m * ph A n) - ∑ a_1 ∈ range nK, pw A a a_1 * (pp A a a_1 m * pp A a a_1 n))) (fun m => (ip (gl A m)) f) fun m => (ip (gl A m)) f
    exact Bf_cg fun m _ n _ => rcg fun a _ => by ring
  simp only [Bf_add, Bf_sub, L, Bf_sq, sum_add_distrib, sum_sub_distrib, sum_const_zero] at R
  --> R : 0 ≤ ∑ x ∈ range 10, ∑ a ∈ range 5, LB (fun p q => (ip p) f * (ip q) f) x a - ∑ x ∈ range 10, ∑ l ∈ range Numerics.lp, (∑ i ∈ range nV, (ip (gl x i)) f * Fl 0 x l i) ^ 2 + ∑ x ∈ range 10, ∑ l ∈ range ln, (∑ i ∈ range nV, (ip (gl x i)) f * Fl 1 x l i) ^ 2
  linarith
lemma onsager (x : XX 70) : 2*∑ i, ∑ A ∈ range 15, scr (ty A) (‖x i-Rn A‖^2)-Dq-70*Kf 1 0 ≤ ∑ i, ∑ j, if i = j then 0 else KK 1 (‖x i-x j‖^2) := by
  have h : (0:ℝ) < 1/2 := by norm_num
  have q (A) {m} (k : m ∈ range 4) : 0 < qs (ty A) m+1/2 := add_pos (f0 F _ (ty3 A) m (mem_range.1 k)).2 h
  let a (y) := ∑ i, nn (1/2) (x i) y
  let b (y) := ∑ A ∈ range 15, ∑ m ∈ range 4, qq (ty A) m*nn (qs (ty A) m+1/2) (Rn A) y
  have A : Cl a a (∑ i, ∑ j, KK 1 (‖x i-x j‖^2)) := .sl _ fun i _ => .sr _ fun j _ => (has_c2 h h _ _).cg (fun _ => rfl) (by rw [add_halves])
  have B : Cl a b (∑ i, ∑ A ∈ range 15, scr (ty A) (‖x i-Rn A‖^2)) := .sl _ fun i _ => .sr _ fun A _ => .sr _ fun m k => .mr _ ((has_c2 h (q A k) _ _).cg (fun _ => rfl) (by rw [Kf_eq (by linarith [q A k])]; congr 1; /-> i : Fin 70;  x✝¹ : i ∈ univ;  A : ℕ;  x✝ : A ∈ range 15;  m : ℕ;  k : m ∈ range 4  ⊢ qs (ty A) m + 1 = 1 / 2 + (qs (ty A) m + 1 / 2) -/ ring))
  have C : Cl b b Dq := .sl _ fun A _ => .sl _ fun m k => .ml _ (.sr _ fun B _ => .sr _ fun n l => .mr _ ((has_c2 (q A k) (q B l) _ _).cg (fun _ => rfl) (by rw [Kf_eq (by linarith [q A k, q B l]), Rn, Rn, pt_d, rr]; congr 1; /-> A : ℕ;  x✝¹ : A ∈ range 15;  m : ℕ;  k : m ∈ range 4;  B : ℕ;  x✝ : B ∈ range 15;  n : ℕ;  l : n ∈ range 4  ⊢ qs (ty A) m + qs (ty B) n + 1 = qs (ty A) m + 1 / 2 + (qs (ty B) n + 1 / 2) -/ ring)))
  have := Cl.pos (l := fun y => a y+ -1*b y) ((((A.sub B).sub B.sy).add C).cg (fun z => by ring) rfl) ((BI.sum _ fun i _ => bi_nn h _).add ((BI.sum _ fun A _ => BI.sum _ fun m k => (bi_nn (q A k) _).cmul _).cmul _))
  --> this : 0 ≤ ∑ i, ∑ j, KK 1 (‖x i - x j‖ ^ 2) - ∑ i, ∑ A ∈ range 15, scr (ty A) (‖x i - Rn A‖ ^ 2) - ∑ i, ∑ A ∈ range 15, scr (ty A) (‖x i - Rn A‖ ^ 2) + Dq
  have e (i j) : (if i = j then 0 else KK 1 (‖x i-x j‖^2)) = KK 1 (‖x i-x j‖^2)-if i = j then KK 1 0 else 0 := by split_ifs with h <;> simp [h]
  simp [e, Kf_eq]; /-> ⊢ 2 * ∑ i, ∑ A ∈ range 15, scr (ty A) (‖x i - Rn A‖ ^ 2) ≤ ∑ x_1, ∑ x_2, KK 1 (‖x x_1 - x x_2‖ ^ 2) + Dq -/ linarith
end

lemma nuc_eq : nuclei = (List.range 15).map fun A => (Zt (ty A), Rn A) := by
  have e (A) : Rn A = !₂[nx A, ny A, 0] := by ext k; /-> k : Fin 3  ⊢ (Rn A).ofLp k = !₂[nx A, ny A, 0].ofLp k -/ fin_cases k <;> rfl
  simp only [e]; /-> ⊢ nuclei = List.map (fun A => (Zt (ty A), !₂[nx A, ny A, 0])) (List.range 15) -/ norm_num [nuclei, List.range_succ, nx, ny, Zt, ty]
lemma Vn_eq (y) : Vn nuclei y = ∑ A ∈ range 15, Zt (ty A)/‖y-Rn A‖ := by rw [Vn, nuc_eq, List.map_map]; /-> ⊢ (List.map ((fun n => n.1 / ‖y - n.2‖) ∘ fun A => (Zt (ty A), Rn A)) (List.range 15)).sum = … -/ rfl
lemma rep_eq : nuclearRepulsion nuclei = Enn := by
  have H (n) (f : ℕ → ℝ × Space) : nuclearRepulsion ((List.range n).map f) = ∑ A ∈ range n, ∑ B ∈ range (n-1-A), (f A).1*(f (A+1+B)).1/‖(f A).2-(f (A+1+B)).2‖ := by
    induction n generalizing f with
    --> ⊢ nuclearRepulsion (List.map f (List.range 0)) = ∑ A ∈ range 0, ∑ B ∈ range (0 - 1 - A), …
    | zero => rfl
    | succ n h =>
      --> h : ∀ (f : ℕ → ℝ × Space), nuclearRepulsion (List.map f (List.range n)) = ∑ A ∈ range n, ∑ B ∈ range (n - 1 - A), (f A).1 * (f (A + 1 + B)).1 / ‖(f A).2 - (f (A + 1 + B)).2‖
      --> ⊢ nuclearRepulsion (List.map f (List.range (n + 1))) = ∑ A ∈ range (n + 1), ∑ B ∈ range (n + 1 - 1 - A), …
      rw [List.range_succ_eq_map, List.map_cons, nuclearRepulsion, List.map_map (g := f), h, sum_range_succ', add_comm, List.map_map]; congr 1
      --> ⊢ ∑ A ∈ range n, ∑ B ∈ range (n - 1 - A), ((f ∘ Nat.succ) A).1 * ((f ∘ Nat.succ) (A + 1 + B)).1 / ‖((f ∘ Nat.succ) A).2 - ((f ∘ Nat.succ) (A + 1 + B)).2‖ = ∑ k ∈ range n, ∑ B ∈ range (n + 1 - 1 - (k + 1)), (f (k + 1)).1 * (f (k + 1 + 1 + B)).1 / ‖(f (k + 1)).2 - (f (k + 1 + 1 + B)).2‖
      · exact rcg fun A _ => sum_congr (by congr 1; omega) fun B _ => by rw [show A+1+1+B = A+1+B+1 by omega]; /-> A : ℕ;  x✝¹ : A < n;  B : ℕ;  x✝ : B ∈ range (n + 1 - 1 - (A + 1))  ⊢ … = (f (A + 1)).1 * (f (A + 1 + B + 1)).1 / ‖(f (A + 1)).2 - (f (A + 1 + B + 1)).2‖ -/ rfl
      --> ⊢ (List.map ((fun m => (f 0).1 * m.1 / ‖(f 0).2 - m.2‖) ∘ f ∘ Nat.succ) (List.range n)).sum = ∑ B ∈ range (n + 1 - 1 - 0), (f 0).1 * (f (0 + 1 + B)).1 / ‖(f 0).2 - (f (0 + 1 + B)).2‖
      · simp only [zero_add, add_comm 1]; /-> ⊢ … = ∑ x ∈ range (n + 1 - 1 - 0), (f 0).1 * (f (x + 1)).1 / ‖(f 0).2 - (f (x + 1)).2‖ -/ rfl
  rw [nuc_eq, H]; /-> ⊢ ∑ A ∈ range 15, ∑ B ∈ range (15 - 1 - A), (Zt (ty A), Rn A).1 * (Zt (ty (A + 1 + B)), Rn (A + 1 + B)).1 / ‖(Zt (ty A), Rn A).2 - (Zt (ty (A + 1 + B)), Rn (A + 1 + B)).2‖ = Enn -/ exact rcg fun A _ => rcg fun B _ => by rw [rr, ← pt_d, sqrt_sq (norm_nonneg _)]; /-> A : ℕ;  x✝¹ : A < 15;  B : ℕ;  x✝ : B < 15 - 1 - A  ⊢ … = Zt (ty A) * Zt (ty (A + 1 + B)) / ‖pt (rc A) - pt (rc (A + 1 + B))‖ -/ rfl
lemma BI.vn {f} (b : BI f) : Integrable fun x => f x*Vn nuclei x := ((HasM.rs 15 fun A _ => (b.c1 (Rn A)).has.mul (Zt (ty A))).cg (fun x => by rw [Vn_eq]; sring) rfl).i
lemma VS_eq (x) : VS x = Vn nuclei x-∑ A ∈ range 15, scr (ty A) (‖x-Rn A‖^2) := by rw [VS, Vn_eq, sum_sub_distrib]
lemma BI.vs (F : Facts) {f} (b : BI f) : Integrable fun x => f x*VS x :=
  ((b.vn.has.sub (HasM.rs 15 fun A _ => HasM.rs 4 fun m _ => (b.kk (r := fun x => ‖x-Rn A‖) (qs (ty A) m+1) (by fun_prop)).i.has.mul (qq (ty A) m))).cg (fun x => by rw [VS_eq, mul_sub]; congr 1; simp only [scr_eq F (ty3 _)]; sring) rfl).i
lemma imul {α : Type} [MeasureSpace α] {f b w : α → ℝ} (i : Integrable b) (m : Measurable f) (c : ∃ C, ∀ x, |f x| ≤ C) (e : ∀ x, f x ≠ 0 → b x = w x) : Integrable fun x => f x*f x*w x := by
  obtain ⟨C,c⟩ := c
  --> C : ℝ;  c : ∀ (x : α), |f x| ≤ C
  refine ((i.bdd_mul m.aestronglyMeasurable (.of_forall c)).bdd_mul m.aestronglyMeasurable (.of_forall c)).congr (.of_forall fun x => ?_)
  --> x : α  ⊢ (fun x => f x * (f x * b x)) x = (fun x => f x * f x * w x) x
  by_cases h : f x = 0; simp [h]; /-> h : ¬f x = 0 -/ simp [e x h, mul_assoc]
lemma lower (F : Facts) {N : ℕ} (hN : N = 70) (ψ) (H : (molecule N 35 nuclei).IsState ψ) : Enn+Lc-2*trR-70*kap-Dq/2-35*Kf 1 0 ≤ (molecule N 35 nuclei).energy ψ := by
  obtain ⟨sm,cs,P,n⟩ := H
  --> sm : ContDiff ℝ (↑⊤) ψ;  cs : HasCompactSupport ψ;  P : (molecule N 35 nuclei).Allowed ψ
  --> n : ∫ (x : Fin N → Space), ψ x ^ 2 = 1
  have bi := cbi sm.continuous cs
  --> bi : BI ψ
  let u : VV N := ⟨ψ,bi⟩
  have n1 : Has (fun x => ψ x*ψ x) 1 := .of_ne (by simpa only [sq] using n) one_ne_zero
  have M : Fm (univ.filter fun i : Fin N => i.1 < 35) u := ⟨fun i a j b h => P i j h (by simp at a b; omega), fun i a j b h => P i j h (by simp at a b; omega), (has_II u u).eq n1 fun _ => rfl⟩
  obtain ⟨R,hR⟩ := cs.isBounded.subset_closedBall 0
  --> R : ℝ;  hR : tsupport ψ ⊆ Metric.closedBall 0 R
  have hr (x) (h : ψ x ≠ 0) (i) : x i ∈ Metric.closedBall 0 R := mem_closedBall_zero_iff.2 ((norm_le_pi_norm x i).trans (mem_closedBall_zero_iff.1 (hR (subset_tsupport _ h))))
  obtain ⟨b,bb,b1⟩ : ∃ b : Space → ℝ, BI b ∧ ∀ x, ψ x ≠ 0 → ∀ i, b (x i) = 1 := ⟨_, BI.ind measurableSet_closedBall measure_closedBall_lt_top.ne, fun x h i => Set.indicator_of_mem (hr x h i) _⟩
  have i1 {w : Space → ℝ} (h : Integrable fun x => b x*w x) (i) : Integrable fun x => ψ x*ψ x*w (x i) := imul (pr1 i (fun _ => bb.i.has) h.has).i bi.m bi.b fun x h => by simp [b1 x h]
  have i2 (w : Space × Space → ℝ) (h : Integrable fun z : Space × Space => b z.1*b z.2*w z) (i j) (n : i ≠ j) : Integrable fun x => ψ x*ψ x*w (x i,x j) := imul (pr2 n (fun _ => bb.i.has) h.has).i bi.m bi.b fun x h => by simp [b1 x h]
  have bw : Integrable fun z : Space × Space => b z.1*b z.2*ws ‖z.1-z.2‖ := by
    have m : Measurable fun z : Space × Space => ‖z.1-z.2‖ := (measurable_fst.sub measurable_snd).norm
    have a := (bb.prod bb).kk 1 m
    --> a : BI fun x => b x.1 * b x.2 * KK 1 (‖x.1 - x.2‖ ^ 2)
    have c := (bb.c2 bb).has.sub a.i.has
    --> c : Has (fun x => b x.1 * b x.2 * (1 / ‖x.1 - x.2‖) - b x.1 * b x.2 * KK 1 (‖x.1 - x.2‖ ^ 2)) ((∫ (x : Space × Space), b x.1 * b x.2 * (1 / ‖x.1 - x.2‖)) - ∫ (x : Space × Space), b x.1 * b x.2 * KK 1 (‖x.1 - x.2‖ ^ 2))
    simp only [ws, mul_sub]; /-> ⊢ Integrable (fun z => b z.1 * b z.2 * (1 / ‖z.1 - z.2‖) - b z.1 * b z.2 * KK 1 (‖z.1 - z.2‖ ^ 2)) volume -/ exact c.i
  obtain ⟨c,r2,hc⟩ := r2W u (fun z => ws ‖z.1-z.2‖) (i2 (fun z => ws ‖z.1-z.2‖) bw)
  --> c : ℝ;  r2 : R2 u (fun f => ∫ (z : Space × Space), f z * f z * ws ‖z.1 - z.2‖) c
  --> hc : Has (fun x => ↑u x * ↑u x * ∑ i, ∑ j, if i = j then 0 else ws ‖(x i, x j).1 - (x i, x j).2‖) c
  obtain ⟨_,-,hd⟩ := r2W u (fun z => 1/‖z.1-z.2‖) (i2 (fun z => 1/‖z.1-z.2‖) (bb.c2 bb))
  --> hd : Has (fun x => ↑u x * ↑u x * ∑ i, ∑ j, if i = j then 0 else 1 / ‖(x i, x j).1 - (x i, x j).2‖) w✝
  have two := (Rp.add (rS (r2G u)) (rS (m := fun p q => am q p) fun p q r k => GG_c (u := u) q p k r ▸ r2G u q p k r)).le r2 fun p x => by
    --> p : Pr N;  x : XX N
    --> ⊢ ((hS fun p_1 q r k => (am p_1 q fun z => ↑u (up2 (↑p).1 (↑p).2 x z)) * am r k fun z => ↑u (up2 (↑p).1 (↑p).2 x z)) + hS fun p_1 q r k => (am q p_1 fun z => ↑u (up2 (↑p).1 (↑p).2 x z)) * am k r fun z => ↑u (up2 (↑p).1 (↑p).2 x z)) ≤ ∫ (z : Space × Space), (fun z => ↑u (up2 (↑p).1 (↑p).2 x z)) z * (fun z => ↑u (up2 (↑p).1 (↑p).2 x z)) z * ws ‖z.1 - z.2‖
    have m : Measurable fun z => ψ (up2 p.1.1 p.1.2 x z) := bi.m.comp (by unfold up2; /-> ⊢ Measurable fun z => update (update x (↑p).1 z.1) (↑p).2 z.2 -/ fun_prop)
    have d : ∃ C, ∀ z, |ψ (up2 p.1.1 p.1.2 x z)| ≤ C := bi.b.imp fun _ h _ => h _
    have e (z) (h : ψ (up2 p.1.1 p.1.2 x z) ≠ 0) : b z.1*b z.2 = 1 := by
      have s := b1 _ h p.1.1; have t := b1 _ h p.1.2; rw [up2i p.2] at s; rw [up2j] at t; /-> s : b z.1 = 1;  t : b z.2 = 1 -/ simp [s,t]
    refine pair F ⟨m, ((bb.prod bb).bmul m d).i.congr (.of_forall fun z => ?_), d⟩ (imul bw m d fun z h => by rw [e z h, one_mul]).has
    --> z : Space × Space
    --> ⊢ (fun x_1 => b x_1.1 * b x_1.2 * ψ (up2 (↑p).1 (↑p).2 x x_1)) z = (fun z => ψ (up2 (↑p).1 (↑p).2 x z)) z
    by_cases h : ψ (up2 p.1.1 p.1.2 x z) = 0; simp [u, h]; /-> h : ¬ψ (up2 (↑p).1 (↑p).2 x z) = 0 -/ simp only [e z h, one_mul, u]
  --> two : hS (GG univ u) + hS (GG univ u) ≤ c
  have ex (i x) : ∃ f : SS, ∀ y, f y = ψ (update x i y) :=
    ⟨(HasCompactSupport.intro (f := fun y => ψ (update x i y)) (isCompact_closedBall 0 R) fun y m => by_contra fun h => m (by simpa only [update_self] using hr _ h i)).toSchwartzMap (sm.comp (contDiff_update _ x i)), fun _ => rfl⟩
  choose S hS using ex
  --> S : Fin N → (Fin N → Space) → SS
  --> hS : ∀ (i : Fin N) (x : Fin N → Space) (y : Space), (S i x) y = ψ (update x i y)
  have r1 {f : Fin N → XX N → ℝ} {c : Fin N → ℝ} (h : ∀ i, Has (f i) (c i)) (G : SS → ℝ) (e : ∀ i x, Has (fun y => f i (update x i y)) (G (S i x))) : Rp (fun i x => k0 (x i)) S G (∑ i, c i) :=
    (HasM.sum univ fun i _ => sl1 i (h i)).cg (fun x => by simp only [absk, (e _ _).e]) rfl
  have hT (i) := ((BI.sum univ fun k _ => (pD_bi sm cs i k).mul (pD_bi sm cs i k)).cmul (1/2)).i.has
  --> hT : ∀ (i : Fin N), Has (fun x => 1 / 2 * ∑ i_1, pD i i_1 ψ x * pD i i_1 ψ x) (∫ (x : XX N), 1 / 2 * ∑ i_1, pD i i_1 ψ x * pD i i_1 ψ x)
  have hV (i) := (i1 (bb.vs F) i).has
  --> hV : ∀ (i : Fin N), Has (fun x => ψ x * ψ x * VS (x i)) (∫ (x : Fin N → Space), ψ x * ψ x * VS (x i))
  have rT := r1 hT (fun f => TT f f) fun i x => (has_TT _ _).cg (fun y => by
    --> i : Fin N;  x : Fin N → Space;  y : Space
    --> ⊢ 1 / 2 * ∑ i_1, pD i i_1 ψ (update x i y) * pD i i_1 ψ (update x i y) = 1 / 2 * ∑ k, ((dd k) (S i x)) y * ((dd k) (S i x)) y
    have hk (k : Fin 3) : dd k (S i x) y = pD i k ψ (update x i y) := (sdk k _ y).unique (by simpa only [hS] using pD_dk sm i k x y)
    simp only [hk]) rfl
  --> rT : Rp (fun i x => k0 (x i)) S (fun f => (TT f) f) (∑ i, ∫ (x : XX N), 1 / 2 * ∑ i_1, pD i i_1 ψ x * pD i i_1 ψ x)
  have rV := r1 hV (fun f => ∫ x, f x*f x*VS x) fun i x => (((sbi (S i x)).mul (sbi (S i x))).vs F).has.cg (fun y => by simp only [hS, update_self]) rfl
  --> rV : Rp (fun i x => k0 (x i)) S (fun f => ∫ (x : Space), f x * f x * VS x) (∑ i, ∫ (x : Fin N → Space), ψ x * ψ x * VS (x i))
  have rN := r1 (fun _ => n1) (fun f => ip f f) fun i x => (has_ip _ _).cg (fun y => by simp only [hS]) rfl
  --> rN : Rp (fun i x => k0 (x i)) S (fun f => (ip f) f) (∑ i, 1)
  have g (p q) : Rp (fun i x => k0 (x i)) S (fun f => ip p f*ip q f) (gm univ u p q) :=
    (HasM.sum univ fun i _ => has_ee i p q u u).cg (fun x => by simp only [absk, ← (has_ip _ _).e, hS, u]) (by rw [gm_eq, EE_app, map_sum])
  have rL (A a) : Rp (fun i x => k0 (x i)) S (fun f => LB (fun p q => ip p f*ip q f) A a) (LB (gm univ u · ·) A a) :=
    (((((((g _ _).mul _).sub (g _ _)).add ((g _ _).mul _)).add ((g _ _).mul _)).sub ((g _ _).mul _)).add ((g _ _).mul _)).sub (.rs _ fun _ => (g _ _).mul _)
  have one := rV.le (((rT.add (rN.mul kap)).add (Rp.rs nF fun j => g (lc N2 gg (Fr j)) (lc N2 gg (Fr j)))).add (Rp.rs 10 fun A => Rp.rs 5 (rL A))) fun i x => onebody2 F _ (((sbi _).mul (sbi _)).vs F).has
  --> one : ∑ i, ∫ (x : Fin N → Space), ψ x * ψ x * VS (x i) ≤ (∑ i, ∫ (x : XX N), 1 / 2 * ∑ i_1, pD i i_1 ψ x * pD i i_1 ψ x) + kap * ∑ i, 1 + ∑ i ∈ range nF, ((gm univ u) (lc N2 gg (Fr i))) (lc N2 gg (Fr i)) + ∑ i ∈ range 10, ∑ i_1 ∈ range 5, LB (fun x1 x2 => ((gm univ u) x1) x2) i i_1
  have pa := rle (n := nF) fun j _ => M.pauli (lc N2 gg (Fr j))
  --> pa : ∑ i ∈ range nF, ((gm univ u) (lc N2 gg (Fr i))) (lc N2 gg (Fr i)) ≤ ∑ i ∈ range nF, 2 * (ip (lc N2 gg (Fr i))) (lc N2 gg (Fr i))
  simp only [← mul_sum, lc_b ip, ip_gg, ← trR.eq_1] at pa
  --> pa : ∑ i ∈ range nF, ((gm univ u) (lc N2 gg (Fr i))) (lc N2 gg (Fr i)) ≤ 2 * trR
  have T := HasM.sum univ fun i _ => hT i
  --> T : Has (fun x => ∑ i, 1 / 2 * ∑ i_1, pD i i_1 ψ x * pD i i_1 ψ x) (∑ i, ∫ (x : XX N), 1 / 2 * ∑ i_1, pD i i_1 ψ x * pD i i_1 ψ x)
  have E : Has _ ((molecule N 35 nuclei).energy ψ) := ((((T.add (hd.mul (1/2))).sub (HasM.sum univ fun i _ => (i1 bb.vn i).has)).add (n1.mul Enn)).cg
    (g := fun x => kinetic (fun _ => 1) ψ x+(molecule N 35 nuclei).potential x*ψ x^2) (fun x => by simp only [kin_eq, pot_eq, rep_eq, ← mul_sum, u]; ring) rfl).i.has
  --> E : Has (fun x => kinetic (fun x => 1) ψ x + (molecule N 35 nuclei).potential x * ψ x ^ 2) ((molecule N 35 nuclei).energy ψ)
  have := (((T.add (hc.mul (1/2))).sub (HasM.sum univ fun i _ => hV i)).add (n1.mul (Enn-Dq/2-35*Kf 1 0))).le E fun x => by
    --> x : XX N
    --> ⊢ ∑ i, 1 / 2 * ∑ i_1, pD i i_1 ψ x * pD i i_1 ψ x + 1 / 2 * (↑u x * ↑u x * ∑ i, ∑ j, if i = j then 0 else ws ‖(x i, x j).1 - (x i, x j).2‖) - ∑ i, ψ x * ψ x * VS (x i) + (Enn - Dq / 2 - 35 * Kf 1 0) * (ψ x * ψ x) ≤ kinetic (fun x => 1) ψ x + (molecule N 35 nuclei).potential x * ψ x ^ 2
    have e (i j) : (if i = j then 0 else ws ‖x i-x j‖) = (if i = j then 0 else 1/‖x i-x j‖)-if i = j then 0 else KK 1 (‖x i-x j‖^2) := by split_ifs <;> simp [ws]
    simp only [kin_eq, pot_eq, rep_eq, ← mul_sum, u, e, VS_eq, sum_sub_distrib]
    have o := (show 2*∑ i, ∑ A ∈ range 15, scr (ty A) (‖x i-Rn A‖^2)-Dq-70*Kf 1 0 ≤ ∑ i, ∑ j, if i = j then 0 else KK 1 (‖x i-x j‖^2) from by clear * - hN F; subst hN; /-> x : XX 70  ⊢ 2 * ∑ i, ∑ A ∈ range 15, scr (ty A) (‖x i - Rn A‖ ^ 2) - Dq - 70 * Kf 1 0 ≤ ∑ i, ∑ j, if i = j then 0 else KK 1 (‖x i - x j‖ ^ 2) -/ exact onsager F x)
    --> o : 2 * ∑ i, ∑ A ∈ range 15, scr (ty A) (‖x i - Rn A‖ ^ 2) - Dq - 70 * Kf 1 0 ≤ ∑ i, ∑ j, if i = j then 0 else KK 1 (‖x i - x j‖ ^ 2)
    --> ⊢ (long)
    linear_combination ψ x^2/2*o
  --> this : ((∑ i, ∫ (x : XX N), 1 / 2 * ∑ i_1, pD i i_1 ψ x * pD i i_1 ψ x) + 1 / 2 * c - ∑ i, ∫ (x : Fin N → Space), ψ x * ψ x * VS (x i)) + (Enn - Dq / 2 - 35 * Kf 1 0) * 1 ≤ (molecule N 35 nuclei).energy ψ
  simp only [sum_const, card_univ, Fintype.card_fin, nsmul_eq_mul, show (N:ℝ) = 70 from mod_cast hN] at one
  --> one : … ≤ … + kap * (70 * 1) + … + …
  linarith [corel F M]

def gh (m : ℕ) := gg (N2+m)
def orb (k : ℕ) := lc NH gh (Co k)
lemma orth (F : Facts) {a b} (p : a < 35) (q : b < 35) : ip (orb a) (orb b) = if a = b then 1 else 0 := by
  let c (k) := lc NH gh (Ch k)
  let w (k) := lc 35 c (Ah k)
  have cc (k l) : ip (c k) (c l) = Oh k l := by simp only [c, lc_b, gh, ip_gg]; /-> ⊢ ∑ x ∈ range NH, Ch k x * ∑ x_1 ∈ range NH, Ch l x_1 * Sg (N2 + x) (N2 + x_1) = Oh k l -/ rfl
  have ww (k) : ip (w k) (w k) = nh k := by simp only [w, lc_b ip 35, cc]; /-> ⊢ ∑ x ∈ range 35, Ah k x * ∑ x_1 ∈ range 35, Ah k x_1 * Oh x x_1 = nh k -/ rfl
  have rc (k) (h : k < 35) : w k = c k-lc k w fun j => ip (c k) (w j)/nh j := by
    have : Ah k = fun i => dl k i 1-∑ j ∈ range k, ip (c k) (w j)/nh j*Ah j i := by ext i; rw [Ah]; /-> i : ℕ  ⊢ dl k i 1 - ∑ j ∈ range k, ((∑ l ∈ range 35, Ah j l * Oh k l) / ∑ l ∈ range 35, Ah j l * ∑ m ∈ range 35, Ah j m * Oh l m) * Ah j i = … -/ simp only [w, lc_l _ 35, cc, nh]
    change lc 35 c (Ah k) = _
    --> ⊢ lc 35 c (Ah k) = c k - lc k w fun j => (ip (c k)) (w j) / nh j
    rw [this, lc_sub, lc_sum]; simp only [lc_mul]; congr 1
    --> ⊢ (lc 35 c fun i => dl k i 1) = c k
    simp [lc, dl, h]
  have o (k) : k < 35 → ∀ j < k, ip (w j) (w k) = 0 := by
    induction k using Nat.strong_induction_on with | _ k H => ?_
    --> H : ∀ m < k, m < 35 → ∀ j < m, (ip (w j)) (w m) = 0
    intro h j l
    --> h : k < 35;  j : ℕ;  l : j < k
    rw [rc k h, map_sub, lc_l _ k, sum_eq_single_of_mem j (mem_range.2 l) fun i m n => ?_, ww, div_mul_cancel₀ _ (f23 F j (by omega)).ne', ip_c, sub_self]
    --> i : ℕ;  m : i ∈ range k;  n : i ≠ j  ⊢ (ip (c k)) (w i) / nh i * (ip (w j)) (w i) = 0
    rw [mem_range] at m; apply mul_eq_zero_of_right
    --> m : i < k  ⊢ (ip (w j)) (w i) = 0
    rcases n.lt_or_gt with n | n
    --> n : i < j
    · rw [ip_c]; /-> ⊢ (ip (w i)) (w j) = 0 -/ exact H j l (by omega) i n
    --> n : j < i
    · exact H i m (by omega) j n
  have e (k) : orb k = (1/√(nh k))•w k := by unfold orb Co; simp only [lc_mul, lc_sum]; /-> ⊢ (1 / √(nh k)) • ∑ x ∈ range 35, Ah k x • lc NH gh (Ch x) = (1 / √(nh k)) • w k -/ exact congrArg _ (lc.eq_1 35 c (Ah k)).symm
  rcases lt_trichotomy a b with h | rfl | h
  --> h : a < b
  · simp [e, o b q a h, h.ne]
  --> q : a < 35  ⊢ (ip (orb a)) (orb a) = if a = a then 1 else 0
  · have n := f23 F a p; simp [e, ww]; field_simp; /-> n : 0 < nh a  ⊢ nh a = √(nh a) ^ 2 -/ exact (sq_sqrt n.le).symm
  --> h : b < a
  · rw [ip_c]; /-> ⊢ (ip (orb b)) (orb a) = if a = b then 1 else 0 -/ simp [e, o a p b h, h.ne']
lemma trs (n) (f : ℕ → ℕ → ℝ) (s : ∀ i j, f i j = f j i) : ∑ i ∈ range n, ∑ j ∈ range n, f i j = ∑ i ∈ range n, ∑ j ∈ range (i+1), tw i j*f i j := by
  induction n with
  --> ⊢ ∑ i ∈ range 0, ∑ j ∈ range 0, f i j = ∑ i ∈ range 0, ∑ j ∈ range (i + 1), tw i j * f i j
  | zero => simp
  | succ n h =>
    --> h : ∑ i ∈ range n, ∑ j ∈ range n, f i j = ∑ i ∈ range n, ∑ j ∈ range (i + 1), tw i j * f i j
    --> ⊢ ∑ i ∈ range (n + 1), ∑ j ∈ range (n + 1), f i j = ∑ i ∈ range (n + 1), ∑ j ∈ range (i + 1), tw i j * f i j
    rw [sum_range_succ (fun i => ∑ j ∈ range (i+1), _), ← h]; simp only [sum_range_succ, sum_add_distrib]
    --> ⊢ ∑ x ∈ range n, ∑ j ∈ range n, f x j + ∑ j ∈ range n, f n j + (∑ x ∈ range n, f x n + f n n) = ∑ x ∈ range n, ∑ j ∈ range n, f x j + (∑ j ∈ range n, tw n j * f n j + tw n n * f n n)
    rw [rcg (f := fun j => tw n j*f n j) (g := fun j => 2*f n j) fun j l => by simp [tw, l.ne']]; simp [tw, s _ n, ← mul_sum]; /-> ⊢ … + (∑ j ∈ range n, f n j + f n n) = ∑ x ∈ range n, ∑ j ∈ range n, f x j + (2 * ∑ j ∈ range n, f n j + f n n) -/ ring
def ERI (m n k l : ℕ) := Sg (N2+m) (N2+n)*(Sg (N2+k) (N2+l)*KK (ps (N2+m) (N2+n)+ps (N2+k) (N2+l)) (‖pt (pc (N2+m) (N2+n))-pt (pc (N2+k) (N2+l))‖^2))
lemma has_ERI (m n k l) : Cl (fun x => gh m x*gh n x) (fun x => gh k x*gh l x) (ERI m n k l) := by
  simp only [gh, gg_mul]; /-> ⊢ Cl (fun x => Sg (N2 + m) (N2 + n) * nn (ps (N2 + m) (N2 + n)) (pt (pc (N2 + m) (N2 + n))) x) (fun x => Sg (N2 + k) (N2 + l) * nn (ps (N2 + k) (N2 + l)) (pt (pc (N2 + k) (N2 + l))) x) (ERI m n k l) -/ exact .ml _ (.mr _ (has_c2 (ps0 _ _) (ps0 _ _) _ _))
def cf4 (m n k l : ℕ) := 4*Ph m n*Ph k l-Ph m k*Ph n l-Ph m l*Ph n k
lemma E2le : ∑ m ∈ range NH, ∑ n ∈ range NH, ∑ k ∈ range NH, ∑ l ∈ range NH, cf4 m n k l*ERI m n k l ≤ ∑ m ∈ range NH, hrow m := by
  have p (m n) : Ph m n = Ph n m := rcg fun _ _ => mul_comm _ _
  have s1 (m n k l) : cf4 m n k l*ERI m n k l = cf4 n m k l*ERI n m k l := by
    rw [HasM.eq (has_ERI m n k l) (has_ERI n m k l) fun _ => by ring, cf4, cf4, p m n]; /-> ⊢ (4 * Ph n m * Ph k l - Ph m k * Ph n l - Ph m l * Ph n k) * ERI n m k l = (4 * Ph n m * Ph k l - Ph n k * Ph m l - Ph n l * Ph m k) * ERI n m k l -/ ring
  have s2 (m n k l) : cf4 m n k l*ERI m n k l = cf4 k l m n*ERI k l m n := by
    rw [HasM.eq (has_ERI m n k l) (has_ERI k l m n).sy fun _ => rfl, cf4, cf4, p m k, p n l, p m l, p n k]; /-> ⊢ (4 * Ph m n * Ph k l - Ph k m * Ph l n - Ph l m * Ph k n) * ERI k l m n = (4 * Ph k l * Ph m n - Ph k m * Ph l n - Ph k n * Ph l m) * ERI k l m n -/ ring
  rw [trs _ _ fun m n => by simp only [s1 m n]]
  --> ⊢ ∑ i ∈ range NH, ∑ j ∈ range (i + 1), tw i j * ∑ k ∈ range NH, ∑ l ∈ range NH, cf4 i j k l * ERI i j k l ≤ ∑ m ∈ range NH, hrow m
  have t (m n) := trs NH (fun k l => cf4 m n k l*ERI m n k l) fun k l => by rw [s2, s1, s2]
  --> t : ∀ (m n : ℕ), ∑ i ∈ range NH, ∑ j ∈ range NH, cf4 m n i j * ERI m n i j = ∑ i ∈ range NH, ∑ j ∈ range (i + 1), tw i j * (cf4 m n i j * ERI m n i j)
  simp only [t, mul_sum]; rw [rcg fun m _ => sum_comm, trs _ _ fun m k => by rw [sum_comm]; /-> m k : ℕ  ⊢ ∑ y ∈ range (k + 1), ∑ x ∈ range (m + 1), tw m x * (tw k y * (cf4 m x k y * ERI m x k y)) = ∑ x ∈ range (k + 1), ∑ i ∈ range (m + 1), tw k x * (tw m i * (cf4 k x m i * ERI k x m i)) -/ exact rcg fun _ _ => rcg fun _ _ => by rw [s2]; /-> x✝² : x✝³ < k + 1;  x✝ : x✝¹ < m + 1  ⊢ tw m x✝¹ * (tw k x✝³ * (cf4 k x✝³ m x✝¹ * ERI k x✝³ m x✝¹)) = tw k x✝³ * (tw m x✝¹ * (cf4 k x✝³ m x✝¹ * ERI k x✝³ m x✝¹)) -/ ring]
  --> ⊢ ∑ i ∈ range NH, ∑ j ∈ range (i + 1), tw i j * ∑ x ∈ range (i + 1), ∑ i_1 ∈ range (j + 1), tw i x * (tw j i_1 * (cf4 i x j i_1 * ERI i x j i_1)) ≤ ∑ m ∈ range NH, hrow m
  refine rle fun m _ => rle fun k _ => mul_le_mul_of_nonneg_left (rle fun n _ => rle fun l _ => ?_) (by unfold tw; /-> m : ℕ;  x✝¹ : m < NH;  k : ℕ;  x✝ : k < m + 1  ⊢ 0 ≤ ↑(if m = k then 1 else 2) -/ split_ifs <;> simp)
  --> m : ℕ;  x✝³ : m < NH;  k : ℕ;  x✝² : k < m + 1;  n : ℕ;  x✝¹ : n < m + 1;  l : ℕ;  x✝ : l < k + 1
  --> ⊢ tw m n * (tw k l * (cf4 m n k l * ERI m n k l)) ≤ hterm m n k l
  have a := ps0 (N2+m) (N2+n); have b := ps0 (N2+k) (N2+l)
  --> a : 0 < ps (N2 + m) (N2 + n);  b : 0 < ps (N2 + k) (N2 + l)
  simp only [hterm, ← cf4.eq_1, pd, ← pt_q, hk, Kf_eq a, Kf_eq (add_pos a b)]
  --> ⊢ … ≤ if |hs m n * hs k l * cf4 m n k l| * KK (ps (N2 + m) (N2 + n)) 0 < 3e-9 then |hs m n * hs k l * cf4 m n k l| * KK (ps (N2 + m) (N2 + n)) 0 else hs m n * hs k l * cf4 m n k l * KK (ps (N2 + m) (N2 + n) + ps (N2 + k) (N2 + l)) (‖pt (pc (N2 + m) (N2 + n)) - pt (pc (N2 + k) (N2 + l))‖ ^ 2)
  refine le_trans (b := hs m n*hs k l*cf4 m n k l*KK (ps (N2+m) (N2+n)+ps (N2+k) (N2+l)) (‖pt (pc (N2+m) (N2+n))-pt (pc (N2+k) (N2+l))‖^2)) (by simp only [hs, ERI]; apply le_of_eq; ring) ?_
  --> ⊢ … ≤ if |hs m n * hs k l * cf4 m n k l| * KK (ps (N2 + m) (N2 + n)) 0 < 3e-9 then |hs m n * hs k l * cf4 m n k l| * KK (ps (N2 + m) (N2 + n)) 0 else hs m n * hs k l * cf4 m n k l * KK (ps (N2 + m) (N2 + n) + ps (N2 + k) (N2 + l)) (‖pt (pc (N2 + m) (N2 + n)) - pt (pc (N2 + k) (N2 + l))‖ ^ 2)
  split_ifs; swap; /-> h✝ : ¬|hs m n * hs k l * cf4 m n k l| * KK (ps (N2 + m) (N2 + n)) 0 < 3e-9  ⊢ hs m n * hs k l * cf4 m n k l * KK (ps (N2 + m) (N2 + n) + ps (N2 + k) (N2 + l)) (‖pt (pc (N2 + m) (N2 + n)) - pt (pc (N2 + k) (N2 + l))‖ ^ 2) ≤ hs m n * hs k l * cf4 m n k l * KK (ps (N2 + m) (N2 + n) + ps (N2 + k) (N2 + l)) (‖pt (pc (N2 + m) (N2 + n)) - pt (pc (N2 + k) (N2 + l))‖ ^ 2) -/ rfl
  --> h✝ : |hs m n * hs k l * cf4 m n k l| * KK (ps (N2 + m) (N2 + n)) 0 < 3e-9
  --> ⊢ hs m n * hs k l * cf4 m n k l * KK (ps (N2 + m) (N2 + n) + ps (N2 + k) (N2 + l)) (‖pt (pc (N2 + m) (N2 + n)) - pt (pc (N2 + k) (N2 + l))‖ ^ 2) ≤ |hs m n * hs k l * cf4 m n k l| * KK (ps (N2 + m) (N2 + n)) 0
  refine mul_le_mul (le_abs_self _) ((KK_anti _ (sq_nonneg _)).trans ?_) (KK0 _ _) (abs_nonneg _)
  --> ⊢ KK (ps (N2 + m) (N2 + n) + ps (N2 + k) (N2 + l)) 0 ≤ KK (ps (N2 + m) (N2 + n)) 0
  rw [KK_z, KK_z]; gcongr; /-> ⊢ ps (N2 + m) (N2 + n) ≤ ps (N2 + m) (N2 + n) + ps (N2 + k) (N2 + l) -/ linarith
lemma upper (F : Facts) {q} (H : ∀ ψ, (molecule 70 35 nuclei).IsState ψ → q ≤ (molecule 70 35 nuclei).energy ψ) : q ≤ 2*E1+(∑ m ∈ range NH, hrow m)/2+Enn := by
  let v (i j) := Sg (N2+i) (N2+j)*∑ A ∈ range 15, Zt (ty A)*Kf (ps (N2+i) (N2+j)) (pn (N2+i) (N2+j) A)
  have hv (i j) : Has (fun x => gh i x*gh j x*Vn nuclei x) (v i j) := by
    simp only [v, Kf_eq (ps0 _ _), ← pn_eq]
    --> ⊢ Has … (Sg (N2 + i) (N2 + j) * ∑ x ∈ range 15, Zt (ty x) * KK (ps (N2 + i) (N2 + j)) (‖pt (pc (N2 + i) (N2 + j)) - Rn x‖ ^ 2))
    exact ((HasM.rs _ fun A _ => (has_c1 (ps0 _ _) _ _).mul _).mul _).cg (fun x => by rw [gh, gh, gg_mul, Vn_eq]; sring) rfl
  obtain ⟨W,hW⟩ : ∃ W : ℕ → ℕ → ℕ → ℕ → ℝ, ∀ a b c d, Cl (fun y => orb a y*orb b y) (fun y => orb c y*orb d y) (W a b c d) := ⟨_, fun a b c d => (((sbi (orb a)).mul (sbi (orb b))).c2 ((sbi (orb c)).mul (sbi (orb d)))).has⟩
  have S := slater H (fun a => orb (a.1%35)) (fun a b h => by rw [orth F (by omega) (by omega)]; exact if_congr (by omega) rfl rfl) 0
    (v := fun a b => Bf NH NH v (Co (a.1%35)) (Co (b.1%35))) (fun a b => lc_has hv _ _ _ _) (fun a b c d => hW (a.1%35) (b.1%35) (c.1%35) (d.1%35))
  --> S : q ≤ ∑ a, ((TT (orb (↑a % 35))) (orb (↑a % 35)) - Bf NH NH v (Co (↑a % 35)) (Co (↑a % 35))) + 1 / 2 * ∑ a, ∑ b, (W (↑a % 35) (↑a % 35) (↑b % 35) (↑b % 35) - if ↑a < 35 ↔ ↑b < 35 then W (↑a % 35) (↑b % 35) (↑b % 35) (↑a % 35) else 0) + nuclearRepulsion nuclei
  have sp (f : ℕ → Prop → ℝ) : ∑ a : Fin 70, f (a.1%35) (a.1 < 35) = ∑ a ∈ range 35, (f a True+f a False) := by
    rw [← sum_range fun a => f (a%35) (a < 35), sum_range_add _ 35 35, ← sum_add_distrib]; /-> ⊢ ∑ x ∈ range 35, (f (x % 35) (x < 35) + f ((35 + x) % 35) (35 + x < 35)) = … -/ exact rcg fun a h => by simp [h, Nat.mod_eq_of_lt h]
  have tr (M) : ∑ a ∈ range 35, Bf NH NH M (Co a) (Co a) = ∑ m ∈ range NH, ∑ n ∈ range NH, Ph m n*M m n := by
    simp only [Bf, Ph, mul_sum, sum_comm (s := range 35) (t := range NH)]; /-> ⊢ ∑ x ∈ range NH, ∑ y ∈ range NH, ∑ x_1 ∈ range 35, Co x_1 x * (Co x_1 y * M x y) = ∑ m ∈ range NH, ∑ n ∈ range NH, (∑ k ∈ range 35, Co k m * Co k n) * M m n -/ sring
  have A : ∑ a : Fin 70, (TT (orb (a.1%35)) (orb (a.1%35))-Bf NH NH v (Co (a.1%35)) (Co (a.1%35))) = 2*E1 := by
    rw [sp fun a _ => TT (orb a) (orb a)-Bf NH NH v (Co a) (Co a), E1, ← tr, mul_sum]; refine rcg fun a _ => ?_
    --> a : ℕ;  x✝ : a < 35
    --> ⊢ (TT (orb a)) (orb a) - Bf NH NH v (Co a) (Co a) + ((TT (orb a)) (orb a) - Bf NH NH v (Co a) (Co a)) = 2 * Bf NH NH (fun m n => Tg (N2 + m) (N2 + n) - Sg (N2 + m) (N2 + n) * ∑ A ∈ range 15, Zt (ty A) * Kf (ps (N2 + m) (N2 + n)) (pn (N2 + m) (N2 + n) A)) (Co a) (Co a)
    rw [Bf_sub, two_mul]; simp only [orb, lc_b, gh, TT_gg]; rfl
  have B : ∑ a : Fin 70, ∑ b : Fin 70, (W (a.1%35) (a.1%35) (b.1%35) (b.1%35)-if (a.1 < 35 ↔ b.1 < 35) then W (a.1%35) (b.1%35) (b.1%35) (a.1%35) else 0) = ∑ a ∈ range 35, ∑ b ∈ range 35, (4*W a a b b-2*W a b b a) := by
    have s (f : Fin 70 → ℝ) : ∑ a, f a = ∑ a : Fin 35, (f ⟨a, by omega⟩+f ⟨35+a, by omega⟩) := by rw [sum_add_distrib]; /-> ⊢ ∑ a, f a = ∑ x, f ⟨↑x, ⋯⟩ + ∑ x, f ⟨35 + ↑x, ⋯⟩ -/ exact Fin.sum_univ_add (a := 35) (b := 35) f
    have m (a : Fin 35) : a.1%35 = a := Nat.mod_eq_of_lt a.2
    simp only [s, sum_range, ← sum_add_distrib, Nat.add_mod_left, m, nlt, Fin.is_lt]
    --> ⊢ ∑ x, ∑ x_1, ((W ↑x ↑x ↑x_1 ↑x_1 - if True then W ↑x ↑x_1 ↑x_1 ↑x else 0) + (W ↑x ↑x ↑x_1 ↑x_1 - if True ↔ False then W ↑x ↑x_1 ↑x_1 ↑x else 0) + ((W ↑x ↑x ↑x_1 ↑x_1 - if False ↔ True then W ↑x ↑x_1 ↑x_1 ↑x else 0) + (W ↑x ↑x ↑x_1 ↑x_1 - if True then W ↑x ↑x_1 ↑x_1 ↑x else 0))) = ∑ i, ∑ i_1, (4 * W ↑i ↑i ↑i_1 ↑i_1 - 2 * W ↑i ↑i_1 ↑i_1 ↑i)
    exact sum_congr rfl fun _ _ => sum_congr rfl fun _ _ => by simp; /-> x✝³ : Fin 35;  x✝² : x✝³ ∈ univ;  x✝¹ : Fin 35;  x✝ : x✝¹ ∈ univ  ⊢ W ↑x✝³ ↑x✝³ ↑x✝¹ ↑x✝¹ - W ↑x✝³ ↑x✝¹ ↑x✝¹ ↑x✝³ + W ↑x✝³ ↑x✝³ ↑x✝¹ ↑x✝¹ + (W ↑x✝³ ↑x✝³ ↑x✝¹ ↑x✝¹ + (W ↑x✝³ ↑x✝³ ↑x✝¹ ↑x✝¹ - W ↑x✝³ ↑x✝¹ ↑x✝¹ ↑x✝³)) = 4 * W ↑x✝³ ↑x✝³ ↑x✝¹ ↑x✝¹ - 2 * W ↑x✝³ ↑x✝¹ ↑x✝¹ ↑x✝³ -/ ring
  have C := (HasM.rs 35 fun a _ => HasM.rs 35 fun b _ => ((hW a a b b).mul 4).sub ((hW a b b a).mul 2)).eq
    (HasM.rs NH fun m _ => HasM.rs NH fun n _ => HasM.rs NH fun k _ => HasM.rs NH fun l _ => (has_ERI m n k l).mul (cf4 m n k l)) fun ⟨x,y⟩ => by
      --> x✝ : Space × Space;  x y : Space  ⊢ (long)
      let ρ (x y) := ∑ a ∈ range 35, orb a x*orb a y
      have r (x y) : ρ x y = ∑ m ∈ range NH, ∑ n ∈ range NH, Ph m n*(gh m x*gh n y) := by rw [← tr]; /-> ⊢ ρ x y = ∑ a ∈ range 35, Bf NH NH (fun m n => (gh m) x * (gh n) y) (Co a) (Co a) -/ exact rcg fun a _ => by rw [orb, lc_app, lc_app, sum_mul_sum, Bf]; /-> a : ℕ;  x✝ : a < 35  ⊢ ∑ i ∈ range NH, ∑ j ∈ range NH, Co a i * (gh i) x * (Co a j * (gh j) y) = ∑ i ∈ range NH, Co a i * ∑ j ∈ range NH, Co a j * ((gh i) x * (gh j) y) -/ sring
      have a : ρ x x*ρ y y = ∑ m ∈ range NH, ∑ n ∈ range NH, ∑ k ∈ range NH, ∑ l ∈ range NH, Ph m n*(gh m x*gh n x)*(Ph k l*(gh k y*gh l y)) := by simp only [r, sum_mul]; /-> ⊢ ∑ x_1 ∈ range NH, ∑ i ∈ range NH, Ph x_1 i * ((gh x_1) x * (gh i) x) * ∑ m ∈ range NH, ∑ n ∈ range NH, Ph m n * ((gh m) y * (gh n) y) = … -/ simp only [mul_sum]
      have b : ρ x y*ρ x y = ∑ m ∈ range NH, ∑ n ∈ range NH, ∑ k ∈ range NH, ∑ l ∈ range NH, Ph m k*(gh m x*gh k y)*(Ph n l*(gh n x*gh l y)) := by simp only [r, sum_mul_sum]
      have c := b.trans (rcg fun m _ => rcg fun n _ => sum_comm)
      --> c : ρ x y * ρ x y = ∑ i ∈ range NH, ∑ i_1 ∈ range NH, ∑ y_1 ∈ range NH, ∑ x_1 ∈ range NH, Ph i x_1 * ((gh i) x * (gh x_1) y) * (Ph i_1 y_1 * ((gh i_1) x * (gh y_1) y))
      --> ⊢ (long)
      trans 1/‖x-y‖*(4*(ρ x x*ρ y y)-ρ x y*ρ x y-ρ x y*ρ x y)
      --> ⊢ ∑ i ∈ range 35, ∑ i_1 ∈ range 35, (4 * ((fun y => (orb i) y * (orb i) y) (x, y).1 * (fun y => (orb i_1) y * (orb i_1) y) (x, y).2 * (1 / ‖(x, y).1 - (x, y).2‖)) - 2 * ((fun y => (orb i) y * (orb i_1) y) (x, y).1 * (fun y => (orb i_1) y * (orb i) y) (x, y).2 * (1 / ‖(x, y).1 - (x, y).2‖))) = 1 / ‖x - y‖ * (4 * (ρ x x * ρ y y) - ρ x y * ρ x y - ρ x y * ρ x y)
      · simp only [ρ, sum_mul_sum]; sring
      --> ⊢ 1 / ‖x - y‖ * (4 * (ρ x x * ρ y y) - ρ x y * ρ x y - ρ x y * ρ x y) = ∑ i ∈ range NH, ∑ i_1 ∈ range NH, ∑ i_2 ∈ range NH, ∑ i_3 ∈ range NH, cf4 i i_1 i_2 i_3 * ((fun x => (gh i) x * (gh i_1) x) (x, y).1 * (fun x => (gh i_2) x * (gh i_3) x) (x, y).2 * (1 / ‖(x, y).1 - (x, y).2‖))
      · nth_rw 1 [a, b]; rw [c]; simp only [cf4]; sring
  --> C : ∑ i ∈ range 35, ∑ i_1 ∈ range 35, (4 * W i i i_1 i_1 - 2 * W i i_1 i_1 i) = ∑ i ∈ range NH, ∑ i_1 ∈ range NH, ∑ i_2 ∈ range NH, ∑ i_3 ∈ range NH, cf4 i i_1 i_2 i_3 * ERI i i_1 i_2 i_3
  rw [A, B, C, rep_eq] at S; /-> S : q ≤ 2 * E1 + 1 / 2 * ∑ i ∈ range NH, ∑ i_1 ∈ range NH, ∑ i_2 ∈ range NH, ∑ i_3 ∈ range NH, cf4 i i_1 i_2 i_3 * ERI i i_1 i_2 i_3 + Enn -/ linarith [E2le]
lemma final (F : Facts) {a b : ℝ} (p : a ≤ Enn+Lc-2*trR-70*kap-Dq/2-35*Kf 1 0) (q : 2*E1+(∑ m ∈ range NH, hrow m)/2+Enn < b) : Claim a ∧ ¬Claim b := by
  have ne : ∃ ψ, (molecule 70 35 nuclei).IsState ψ := by_contra fun h => (upper F (q := b) fun ψ s => (h ⟨ψ,s⟩).elim).not_gt q
  have l : a ∈ lowerBounds ((molecule 70 35 nuclei).energy '' {ψ | (molecule 70 35 nuclei).IsState ψ}) := Set.forall_mem_image.2 fun ψ s => p.trans (lower F rfl ψ s)
  exact ⟨le_csInf (Set.Nonempty.image _ ne) l, fun h => (upper F fun ψ s => le_trans h (csInf_le ⟨a,l⟩ ⟨ψ,s,rfl⟩)).not_gt q⟩

theorem main : Facts → Claim (-494.9527) ∧ ¬Claim (-464.3784) :=
  fun F => final F (f22 F) (f24 F)
```
